# Be₉ in a neutron star's magnetic field: bounds proved in Lean

## Problem

I want rigorous lower and upper bounds on the lowest energy of Be₉ in a neutron star's magnetic field, in hartree. The field is uniform, along z, and of strength 130 in atomic units (one unit is 235,052 tesla). All 36 electrons have spin against it, and the energy includes that of their spins, with g = 2, so a free electron's lowest energy is 0. The nuclei lie along the field, 0.53 bohr apart. Otherwise the Hamiltonian is the nonrelativistic Coulomb one, with fixed point nuclei, and the energy includes their repulsion. The Lean file below gives their positions in bohr.

## Result

The exact value is between -491.425 and -436.897. The bounds differ by 11% of the size of the lower one.

## The claim in Lean 4

```lean
import Mathlib

open MeasureTheory

abbrev Space := EuclideanSpace ℝ (Fin 3)

/-- `N` quantum particles: their masses, their potential energy, and a condition on their wave function. -/
structure Particles (N : ℕ) where
  mass : Fin N → ℝ
  potential : (Fin N → Space) → ℝ
  Allowed : ((Fin N → Space) → ℝ) → Prop

def Particles.IsState {N : ℕ} (S : Particles N) (ψ : (Fin N → Space) → ℝ) : Prop :=
  ContDiff ℝ (⊤ : ℕ∞) ψ ∧ HasCompactSupport ψ ∧ S.Allowed ψ ∧ ∫ x, ψ x ^ 2 = 1

noncomputable def kinetic {N : ℕ} (mass : Fin N → ℝ) (ψ : (Fin N → Space) → ℝ)
    (x : Fin N → Space) : ℝ :=
  ∑ i, ∑ k, fderiv ℝ ψ x (Pi.single i (EuclideanSpace.single k 1)) ^ 2 / (2 * mass i)

noncomputable def Particles.energy {N : ℕ} (S : Particles N) (ψ : (Fin N → Space) → ℝ) : ℝ :=
  ∫ x, (kinetic S.mass ψ x + S.potential x * ψ x ^ 2)

noncomputable def Particles.groundEnergy {N : ℕ} (S : Particles N) : ℝ :=
  sInf (S.energy '' {ψ | S.IsState ψ})

/-- The Pauli principle for electrons, of which the first `up` have spin up and the rest spin down. -/
def Pauli {N : ℕ} (up : ℕ) (ψ : (Fin N → Space) → ℝ) : Prop :=
  ∀ i j : Fin N, i ≠ j → (i.val < up ↔ j.val < up) → ∀ x, ψ (x ∘ Equiv.swap i j) = -ψ x

/-- The Coulomb energy of electrons at `x`, among nuclei given as (charge, position). -/
noncomputable def coulomb {N : ℕ} (nuclei : List (ℝ × Space)) (x : Fin N → Space) : ℝ :=
  ∑ i, ((∑ j ∈ Finset.Iio i, 1 / ‖x i - x j‖) - (nuclei.map fun n => n.1 / ‖x i - n.2‖).sum)

/-- The Coulomb repulsion of the nuclei, with each pair counted once. -/
noncomputable def nuclearRepulsion : List (ℝ × Space) → ℝ
  | [] => 0
  | n :: rest => (rest.map fun m => n.1 * m.1 / ‖n.2 - m.2‖).sum + nuclearRepulsion rest

/-- `N` electrons, `up` of them with spin up, among fixed nuclei. -/
noncomputable def molecule (N up : ℕ) (nuclei : List (ℝ × Space)) : Particles N where
  mass _ := 1
  potential x := coulomb nuclei x + nuclearRepulsion nuclei
  Allowed := Pauli up

/-- The same particles, with a further condition on their wave function. -/
def Particles.restrict {N : ℕ} (S : Particles N) (P : ((Fin N → Space) → ℝ) → Prop) : Particles N :=
  { S with Allowed := fun ψ => S.Allowed ψ ∧ P ψ }

/-- The same particles, with `V` added to their potential energy. -/
def Particles.perturb {N : ℕ} (S : Particles N) (V : (Fin N → Space) → ℝ) : Particles N :=
  { S with potential := fun x => S.potential x + V x }

/-- The energy levels, by the min-max principle. They are counted from 0, with multiplicity. -/
noncomputable def Particles.level {N : ℕ} (S : Particles N) (k : ℕ) : ℝ :=
  sInf {E | ∃ ψ : Fin (k + 1) → (Fin N → Space) → ℝ, ∀ c : Fin (k + 1) → ℝ, ∑ a, c a ^ 2 = 1 →
    S.IsState (∑ a, c a • ψ a) ∧ S.energy (∑ a, c a • ψ a) ≤ E}

noncomputable def mean {N : ℕ} (f ψ : (Fin N → Space) → ℝ) : ℝ :=
  ∫ x, f x * ψ x ^ 2

/-- The value of `A` in the ground state, or its least value if there are several: the lower limit of
`A ψ` as the energy of `ψ` tends to the lowest. -/
noncomputable def Particles.groundValue {N : ℕ} (S : Particles N) (A : ((Fin N → Space) → ℝ) → ℝ) : ℝ :=
  sSup {a | ∃ ε > 0, ∀ ψ, S.IsState ψ → S.energy ψ ≤ S.groundEnergy + ε → a ≤ A ψ}

/-- The lowest energy of particles of charge -1 in a magnetic field with vector potential `A`, without
their spins' energy. The wave function is complex. -/
noncomputable def Particles.magneticEnergy {N : ℕ} (S : Particles N) (A : Space → Space) : ℝ :=
  sInf {E | ∃ ψ : (Fin N → Space) → ℂ, ContDiff ℝ (⊤ : ℕ∞) ψ ∧ HasCompactSupport ψ ∧
    S.Allowed (fun x => (ψ x).re) ∧ S.Allowed (fun x => (ψ x).im) ∧ (∫ x, ‖ψ x‖ ^ 2) = 1 ∧
    E = ∫ x, ((∑ i, ∑ k, ‖fderiv ℝ ψ x (Pi.single i (EuclideanSpace.single k 1)) +
      Complex.I * (A (x i) k : ℝ) * ψ x‖ ^ 2 / (2 * S.mass i)) + S.potential x * ‖ψ x‖ ^ 2)}

/-- The lowest energy in a uniform field `B` along z, if `up` of the `N` electrons have spin along it. -/
noncomputable def energyInField (B : ℝ) (N up : ℕ) (nuclei : List (ℝ × Space)) : ℝ :=
  (molecule N up nuclei).magneticEnergy (fun r => !₂[-B * r 1 / 2, B * r 0 / 2, 0]) +
    B * ((up : ℝ) - (N : ℝ) / 2)

noncomputable def nuclei : List (ℝ × Space) :=
  [(4, !₂[0, 0, -2.12]), (4, !₂[0, 0, -1.59]), (4, !₂[0, 0, -1.06]),
   (4, !₂[0, 0, -0.53]), (4, !₂[0, 0, 0]), (4, !₂[0, 0, 0.53]),
   (4, !₂[0, 0, 1.06]), (4, !₂[0, 0, 1.59]), (4, !₂[0, 0, 2.12])]

noncomputable def quantity : ℝ :=
  energyInField 130 36 0 nuclei

def Claim (bound : ℝ) : Prop :=
  bound ≤ quantity
```

## Numerical facts

These assertions were checked in ball arithmetic. The proof assumes them, as the proposition `Facts` about exact real numbers, with their definitions in the namespace `Numerics`. A body of `...` stands for an array in the certificate.

```python
# ---------- Upper bound: a Slater determinant ----------
def raw(m:Nat,n:Nat,a:Nat,k:Nat)->Real: ...
def al(m:Nat,a:Nat)->Real: ...
def na(m:Nat)->Nat: ...
def no(m:Nat)->Nat: ...
def om(i:Nat)->Nat: ...
def oi(i:Nat)->Nat: ...
def tg(i:Nat)->Real: ...
def nt()->Nat: ...
def nb()->Nat: ...
def zb(k:Nat)->Real:
    return 0.052*(real(k)-73)
def zs(s:Nat)->Real:
    return 0.026*(real(s)-146)
def zn(k:Nat)->Real:
    return 0.53*(real(k)-4)
def gm(p:Nat,A:Real)->Real:
    return pi*factorial(p)/A**(p+1)
@table(nb(),nb())
def oz(k:Nat,l:Nat)->Real:
    return exp(-125*(zb(k)-zb(l))**2)
@table(nb(),nb())
def sz(k:Nat,l:Nat)->Real:
    return oz(k,l)*sqrt(pi/500)
def sm(m:Nat,a:Nat,k:Nat,b:Nat,l:Nat)->Real:
    return gm(m,al(m,a)+al(m,b))*sz(k,l)
def kin(m:Nat,A:Real,B:Real)->Real:
    return 2*real(m)**2*gm(m-1,A+B)-m*(2*(A+B)+130)*gm(m,A+B)+(4*A*B+4225)*gm(m+1,A+B)
def km(m:Nat,a:Nat,k:Nat,b:Nat,l:Nat)->Real:
    return (kin(m,al(m,a),al(m,b))+gm(m,al(m,a)+al(m,b))*(250*(1-250*(zb(k)-zb(l))**2)))*sz(k,l)
@table(8,9,5,nb())
def SR(m:Nat,n:Nat,a:Nat,k:Nat)->Real:
    return sum(sm(m,a,k,b,l)*raw(m,n,b,l) for b in range(na(m)) for l in range(nb()))
@table(8,9,5,nb())
def YY(m:Nat,n:Nat,a:Nat,k:Nat)->Real:
    return raw(m,n,a,k)-sum(sum(YY(m,j,b,l)*SR(m,n,b,l) for b in range(na(m)) for l in range(nb()))/sum(YY(m,j,b,l)*SR(m,j,b,l) for b in range(na(m)) for l in range(nb()))*YY(m,j,a,k) for j in range(n)) if n<no(m) else 0
@table(8,9)
def nrm(m:Nat,n:Nat)->Real:
    return sum(YY(m,n,b,l)*SR(m,n,b,l) for b in range(na(m)) for l in range(nb()))
@table(36,5,nb())
def CC(i:Nat,a:Nat,k:Nat)->Real:
    return YY(om(i),oi(i),a,k)/sqrt(nrm(om(i),oi(i)))
@table(36,36,5,5,2*nb())
def DD(i:Nat,j:Nat,a:Nat,b:Nat,s:Nat)->Real:
    return sum((CC(i,a,k)*CC(j,b,s-k)*oz(k,s-k) if k<=s and s-k<nb() else 0) for k in range(nb())) if a<na(om(i)) and b<na(om(j)) else 0
@table(nt())
def tm(t:Nat)->Real:
    return (tg(t)**2+tg(t)*tg(t+1)+tg(t+1)**2)/3
def wm(t:Nat)->Real:
    return 2/sqrt(pi)*(tg(t+1)-tg(t))
def wl(t:Nat)->Real:
    return wm(t)*((2*tg(t+1)+tg(t))/(3*(tg(t)+tg(t+1))))
def wu(t:Nat)->Real:
    return (wl(t) if t<nt() else 0)+(0 if t==0 else wm(t-1)-wl(t-1))
def z1(A:Real,t:Real,d:Real)->Real:
    return sqrt(pi/(A+t))*exp(-(A*t/(A+t))*d**2)
@table(nt(),2*nb())
def ZN(t:Nat,s:Nat)->Real:
    return sum(z1(500,tm(t),zs(s)-zn(k)) for k in range(9))
def att(i:Nat)->Real:
    return sum(wm(t)*sum(gm(om(i),al(om(i),a)+al(om(i),b)+tm(t))*sum(DD(i,i,a,b,s)*ZN(t,s) for s in range(2*nb())) for a in range(na(om(i))) for b in range(na(om(i)))) for t in range(nt()))
def ekin(i:Nat)->Real:
    return sum(CC(i,a,k)*CC(i,b,l)*km(om(i),a,k,b,l) for a in range(na(om(i))) for k in range(nb()) for b in range(na(om(i))) for l in range(nb()))
def z2(t:Real,d:Real)->Real:
    return sqrt(pi/(500+t))*z1(500,500*t/(500+t),d)
@table(2*nb(),nt()+1)
def ZE(d:Nat,t:Nat)->Real:
    return wu(t)*z2(tg(t)**2,0.026*d)
def t2(p:Nat,r:Nat,s:Nat,A:Real,B:Real,t:Real)->Real:
    return sum((choose(r,k)*choose(s,k)*(t/(B+t))**(r-k)*(t/(B+t))**(s-k)*gm(k,B+t)*gm(p+(r-k),A+B*t/(B+t)) if k<s+1 else 0) for k in range(r+1))
@table(8,8,5,5,5,5,nt()+1)
def TJ(m:Nat,n:Nat,a:Nat,b:Nat,c:Nat,d:Nat,t:Nat)->Real:
    return t2(m,n,n,al(m,a)+al(m,b),al(n,c)+al(n,d),tg(t)**2) if a<na(m) and b<na(m) and c<na(n) and d<na(n) else 0
@table(8,8,5,5,5,5,nt()+1)
def TK(m:Nat,n:Nat,a:Nat,b:Nat,c:Nat,d:Nat,t:Nat)->Real:
    return t2(m,n,m,al(m,a)+al(n,b),al(n,c)+al(m,d),tg(t)**2) if a<na(m) and b<na(n) and c<na(n) and d<na(m) else 0
@table(8,8,5,5,5,5,2*nb())
def WJ(m:Nat,n:Nat,a:Nat,b:Nat,c:Nat,d:Nat,e:Nat)->Real:
    return sum(TJ(m,n,a,b,c,d,t)*ZE(e,t) for t in range(nt()+1)) if a<na(m) and b<na(m) and c<na(n) and d<na(n) else 0
@table(8,8,5,5,5,5,2*nb())
def WK(m:Nat,n:Nat,a:Nat,b:Nat,c:Nat,d:Nat,e:Nat)->Real:
    return sum(TK(m,n,a,b,c,d,t)*ZE(e,t) for t in range(nt()+1)) if a<na(m) and b<na(n) and c<na(n) and d<na(m) else 0
@table(36,8,5,5,2*nb())
def PJ(j:Nat,m:Nat,a:Nat,b:Nat,s:Nat)->Real:
    return sum(DD(j,j,c,d,u)*WJ(m,om(j),a,b,c,d,(s-u)+(u-s)) for c in range(na(om(j))) for d in range(na(om(j))) for u in range(2*nb())) if a<na(m) and b<na(m) else 0
def EJ(i:Nat,j:Nat)->Real:
    return sum(DD(i,i,a,b,s)*PJ(j,om(i),a,b,s) for a in range(na(om(i))) for b in range(na(om(i))) for s in range(2*nb()))
def EK(i:Nat,j:Nat)->Real:
    return sum(DD(i,j,a,b,s)*sum(DD(j,i,c,d,u)*WK(om(i),om(j),a,b,c,d,(s-u)+(u-s)) for c in range(na(om(j))) for d in range(na(om(i))) for u in range(2*nb())) for a in range(na(om(i))) for b in range(na(om(j))) for s in range(2*nb()))
@table(36,36)
def EE(i:Nat,j:Nat)->Real:
    return EJ(i,j)-EK(i,j) if j<i else 0
eup=sum(ekin(i)/2-4*att(i) for i in range(36))+sum(EE(i,j) for i in range(36) for j in range(36))
assert all(om(i)<8 and oi(i)<no(om(i)) for i in range(36))
assert all(i==j or om(i)!=om(j) or oi(i)!=oi(j) for i in range(36) for j in range(36))
assert all(8<=al(m,a) for m in range(8) for a in range(na(m)))
assert all(0<nrm(m,n) for m in range(8) for n in range(no(m)))
assert all(sum(abs(CC(i,a,k)) for a in range(na(om(i))) for k in range(nb()))<=1000000000 for i in range(36))
assert tg(0)==0 and 100000000000000000000<=tg(nt()) and all(tg(t)<tg(t+1) for t in range(nt()))
# ---------- Lower bound ----------
def ng()->Nat: ...
def gs(k:Nat)->Real: ...
def gz(k:Nat)->Real: ...
def gc(k:Nat)->Real: ...
def nR()->Nat: ...
def Rt(k:Nat)->Real: ...
def nr()->Nat: ...
def nz()->Nat: ...
def rg(i:Nat)->Real: ...
def zg(j:Nat)->Real: ...
def Vd(i:Nat,j:Nat)->Real: ...
def fo(j:Nat)->Nat:
    return min(j,nz()+1-j)
def Vn(i:Nat,j:Nat)->Real:
    return Vd(i,fo(j))
def Ri(i:Nat,j:Nat)->Nat: ...
def tz(j:Nat,k:Nat)->Real: ...
def mr()->Nat: ...
def mz()->Nat: ...
def ro(i:Nat)->Real: ...
def zo(j:Nat)->Real: ...
def Ro(i:Nat,j:Nat)->Nat: ...
def mu()->Real: ...
def i0(m:Nat)->Nat: ...
def nw(m:Nat)->Nat: ...
def nc(m:Nat)->Nat: ...
def nl(m:Nat)->Nat: ...
def gam(m:Nat)->Real: ...
def Kr(i:Nat)->Real: ...
def Kz(m:Nat,j:Nat)->Real: ...
def Ec(m:Nat,a:Nat,i:Nat)->Real: ...
def Md(m:Nat,j:Nat,a:Nat,b:Nat)->Real: ...
def Mc(m:Nat,j:Nat,a:Nat,b:Nat)->Real:
    return Md(m,fo(j),a,b)
def Tc(m:Nat,j:Nat,a:Nat,b:Nat)->Real: ...
def Gc(m:Nat,l:Nat,j:Nat,a:Nat)->Real: ...
sp=sqrt(pi)
def FF(R:Real,s:Real,d:Real,y:Real)->Real:
    return erf(y/s)*((R*R-d*d)*y+d*(y*y-s*s/2)-y*y*y/3)+s/sp*exp(-(y/s)**2)*(R*R-d*d+d*y-(y*y+s*s)/3)
def Kb(R:Real,s:Real,d:Real)->Real:
    return 3/(4*R**3)*(FF(R,s,d,d+R)-FF(R,s,d,d-R))/d
def Ub(R:Real,r:Real,z:Real)->Real:
    return sum(gc(k)*Kb(R,gs(k),sqrt(r**2+(z-gz(k))**2)) for k in range(ng()))-3/(5*R)
def Kg(S:Real,d:Real)->Real:
    return 2/(sp*S)*boys(0,(d/S)**2)
dself=sum(gc(k)*gc(l)*Kg(sqrt(gs(k)**2+gs(l)**2),abs(gz(k)-gz(l))) for k in range(ng()) for l in range(ng()))
curv=sum(abs(gc(k))*(2/3*(2/(sp*gs(k)**3))) for k in range(ng()))
def qq(r:Real,z:Real,t:Real,u:Real,k:Nat)->Real:
    return r**2+(z-zn(k))**2-(r-t)**2-(z-u)**2
@table(nr()+1,nz()+2)
def Un(i:Nat,j:Nat)->Real:
    return Ub(Rt(Ri(i,j)),rg(i),zg(j))
@table(mr()+1,mz()+1)
def Uo(i:Nat,j:Nat)->Real:
    return Ub(Rt(Ro(i,j)),ro(i),zo(j))
assert all(0<gs(k) for k in range(ng())) and all(0<Rt(k) for k in range(nR())) and mu()<=-3.2
assert 0<rg(0) and rg(0)<=0.00001 and rg(nr())==0.5 and all(rg(i)<rg(i+1) for i in range(nr())) and all(zg(j)<zg(j+1) for j in range(nz()+1)) and all(0<rg(i) for i in range(nr()+1))
assert ro(0)==0 and 17<=ro(mr()) and zo(0)<=-19.2 and 19.2<=zo(mz()) and all(ro(i)<ro(i+1) for i in range(mr())) and all(zo(j)<zo(j+1) for j in range(mz())) and all(0<(zo(j)-gz(k))**2 for j in range(mz()+1) for k in range(ng()))
assert all(Ri(i,j)<nR() and all(all(0<qq(rg(i+a),zg(j+b),(rg(i)+rg(i+1))/2,tz(j,k),k) for k in range(9)) and Vn(i+a,j+b)+mu()+curv*((rg(i+1)-rg(i))**2+(zg(j+1)-zg(j))**2)/8+sum(4/sqrt(qq(rg(i+a),zg(j+b),(rg(i)+rg(i+1))/2,tz(j,k),k)) for k in range(9))<=(Un(i+a,j+b) if Ri(i+a,j+b)==Ri(i,j) else Ub(Rt(Ri(i,j)),rg(i+a),zg(j+b))) for a in range(2) for b in range(2)) for i in range(nr()) for j in range(nz()+1))
assert all((ro(i+1)<=0.5 and zg(0)<=zo(j) and zo(j+1)<=zg(nz()+1)) or (Ro(i,j)<nR() and all(all(0<qq(ro(i+a),zo(j+b),(ro(i)+ro(i+1))/2,zo(j),k) for k in range(9)) and 1+mu()+curv*((ro(i+1)-ro(i))**2+(zo(j+1)-zo(j))**2)/8+sum(4/sqrt(qq(ro(i+a),zo(j+b),(ro(i)+ro(i+1))/2,zo(j),k)) for k in range(9))<=(Uo(i+a,j+b) if Ro(i+a,j+b)==Ro(i,j) else Ub(Rt(Ro(i,j)),ro(i+a),zo(j+b))) for a in range(2) for b in range(2))) for i in range(mr()) for j in range(mz()))
assert all(0<Kr(i) and all(-7<=Vn(i+a,j)*rg(i+1) and -Kr(i)/2<=Vn(i+a,j) for a in range(2) for j in range(nz()+2)) for i in range(nr()))
def mom(k:Nat,r:Real)->Real:
    return r*boys(0,65*r**2) if k==0 else (-exp(-65*r**2)/130 if k==1 else ((real(k)-1)*mom(k-2,r)-r**(k-1)*exp(-65*r**2))/130)
def wt(m:Nat,r:Real)->Real:
    return r**(2*m+1)*exp(-65*r**2)
@table(33,nr())
def Wr(m:Nat,i:Nat)->Real:
    return mom(2*m+1,rg(i+1))-mom(2*m+1,rg(i))
@table(33,nr())
def Xr(m:Nat,i:Nat)->Real:
    return (mom(2*m+2,rg(i+1))-mom(2*m+2,rg(i)))/Wr(m,i)
def pr(m:Nat,i:Nat)->Real:
    return min(wt(m,rg(i)),wt(m,rg(i+1)))/2-Kr(i)*Wr(m,i)*(rg(i+1)-rg(i))/4
@table(33,nr())
def RL(m:Nat,i:Nat)->Real:
    return (Xr(m,i)-rg(i))/pr(m,i)
@table(33,nr())
def RR(m:Nat,i:Nat)->Real:
    return (rg(i+1)-Xr(m,i))/pr(m,i)
def kr(m:Nat,i:Nat)->Real:
    return 1/(RR(m,i0(m)+i)+RL(m,i0(m)+(i+1)))
def cb(m:Nat)->Real:
    return gam(m)*wt(m,rg(i0(m)))/2
def vh(m:Nat,i:Nat,u:Real,v:Real)->Real:
    return Wr(m,i)*(u+(v-u)*((Xr(m,i)-rg(i))/(rg(i+1)-rg(i)))-(v-u)**2/(2*Kr(i)))
@table(3,(nz()+1)//2+1,4,nr())
def ME(m:Nat,j:Nat,a:Nat,k:Nat)->Real:
    return sum(Md(m,j,a,b)*Ec(m,b,k) for b in range(nc(m)))
def A1(m:Nat,j:Nat,i:Nat,k:Nat)->Real:
    return (((kr(m,i) if i<nw(m) else 0)+(0 if i==0 else kr(m,i-1)) if i==k else 0)-(2*kr(m,i) if i+1==k else 0))+(vh(m,i0(m)+i,Vn(i0(m)+i,j),Vn(i0(m)+i+1,j))-(cb(m)/(1-cb(m)*RL(m,i0(m))) if i==0 else 0) if i==k else 0)-(sum(Ec(m,a,i)*ME(m,fo(j),a,k) for a in range(nc(m))) if m<3 else sum(Ec(m,a,i)*Mc(m,j,a,b)*Ec(m,b,k) for a in range(nc(m)) for b in range(nc(m))))
assert all(i0(m)+(nw(m)+1)==nr() and 0<=gam(m) and 36<=gam(m)*(m+0.5-65*rg(i0(m))**2-gam(m)*rg(i0(m))/2) and 0<1-cb(m)*RL(m,i0(m)) and all(0<Wr(m,i0(m)+i) and 0<pr(m,i0(m)+i) for i in range(nw(m)+1)) for m in range(33))
assert all(psd(nw(m)+1,lambda i,k:(Wr(m,i0(m)+i) if i==k else 0)-sum(Ec(m,a,i)*Ec(m,a,k) for a in range(nc(m)))) for m in range(33))
assert all(psd(nw(m)+1,lambda i,k:A1(m,j,i,k)) for j in range((nz()+1)//2+1) for m in range(33))
@table(nz()+1)
def hz(j:Nat)->Real:
    return zg(j+1)-zg(j)
def pz(m:Nat,j:Nat)->Real:
    return 1/2-Kz(m,j)*hz(j)**2/4
def kz(m:Nat,j:Nat)->Real:
    return 1/(hz(j)/2/pz(m,j)+hz(j+1)/2/pz(m,j+1))
def A2(m:Nat,j:Nat,e:Nat,s:Nat,a:Nat,t:Nat,b:Nat)->Real:
    return (Tc(m,j,a,b) if s==0 else Mc(m,j+e,a,b)+(Kz(m,j) if a==b else 0)) if s==t else (real(e)-1/2)*(Mc(m,j+1,a,b)-Mc(m,j,a,b))
assert all(0<=Kz(m,j) and 0<pz(m,j) and all(psd(2*nc(m),lambda p,q:A2(m,j,e,p//nc(m),p%nc(m),q//nc(m),q%nc(m))) for e in range(2)) for m in range(33) for j in range(nz()+1))
def A3(m:Nat,i:Nat,a:Nat,k:Nat,b:Nat)->Real:
    return (((kz(m,i) if i<nz() else 0)+(0 if i==0 else kz(m,i-1)) if i==k else 0)-(2*kz(m,i) if i+1==k else 0) if a==b else 0)+(hz(i)*((Mc(m,i,a,b)+Mc(m,i+1,a,b))/2-Tc(m,i,a,b)) if i==k else 0)+sum(Gc(m,l,i,a)*Gc(m,l,k,b) for l in range(nl(m)))
assert all(psd((nz()+1)*nc(m),lambda p,q:A3(m,p//nc(m),p%nc(m),q//nc(m),q%nc(m))) for m in range(3)) and all(m<3 or psd((nz()+1)*nc(m),lambda p,q:A3(m,p//nc(m),p%nc(m),q//nc(m),q%nc(m))) for m in range(33))
def gco(m:Nat,l:Nat,j:Nat,i:Nat)->Real:
    return sum(Gc(m,l,j,a)*Ec(m,a,i) for a in range(nc(m)))/(hz(j)*Wr(m,i0(m)+i))
lam=sum(gco(m,l,j,i)**2*(hz(j)*Wr(m,i0(m)+i)) for m in range(33) for l in range(nl(m)) for j in range(nz()+1) for i in range(nw(m)+1))
assert -491.425<=show(36*mu()-lam-dself/2+496.9272) and show(eup-2340+496.9274)<=-436.897
```

The certificate's arrays, by value or by size: raw: 8 × 9 × 5 × 147; al: 8 × 5; na = [5, 4, 3, 2, 2, 2, 2, 2]; no = [9, 7, 5, 4, 4, 3, 2, 2]; om = [0, 0, 0, 0, 0, 0, 0, 0, 0, 1, 1, 1, 1, 1, 1, 1, 2, 2, 2, 2, 2, 3, 3, 3, 3, 4, 4, 4, 4, 5, 5, 5, 6, 6, 7, 7]; oi = [0, 1, 2, 3, 4, 5, 6, 7, 8, 0, 1, 2, 3, 4, 5, 6, 0, 1, 2, 3, 4, 0, 1, 2, 3, 0, 1, 2, 3, 0, 1, 2, 0, 1, 0, 1]; tg: 622; nt = 621; nb = 147; ng = 68; gs: 68; gz: 68; gc: 68; nR = 112; Rt: 112; nr = 365; nz = 1449; rg: 366; zg: 1451; Vd: 366 × 726; Ri: 366 × 1451; tz: 1450 × 9; mr = 297; mz = 805; ro: 298; zo: 806; Ro: 298 × 806; mu = -3.2638854323623594; i0: 33; nw: 33; nc = [4, 2, 2, 1, 1, 1, 1, 1, 1, 1, 1, 1, 1, 1, 1, 1, 1, 1, 1, 1, 1, 1, 1, 1, 1, 1, 1, 1, 1, 1, 1, 1, 1]; nl = [9, 7, 5, 4, 4, 3, 2, 2, 1, 0, 0, 0, 0, 0, 0, 0, 0, 0, 0, 0, 0, 0, 0, 0, 0, 0, 0, 0, 0, 0, 0, 0, 0]; gam: 33; Kr: 365; Kz: 33 × 1450; Ec: 33 × 6 × 365; Md: 33 × 1451 × 6 × 6; Tc: 33 × 1451 × 6 × 6; Gc: 12 × 12 × 1450 × 6.

The calls to `show` printed:

```text
[-491.4243342416157342174900 +/- 1.87e-23]
[-436.8979666238178929035856 +/- 2.27e-23]
```

## Proof

Comments that start with `-->` or `/->` are Lean's own output: what is new in the first goal and its hypotheses before the next tactic, apart from very long entries. In them, … is a subterm that hasn't changed since that goal or hypothesis was last shown.

```lean
noncomputable section
open MeasureTheory Numerics Real
open Finset (range mem_range sum_congr sum_le_sum mul_sum sum_mul sum_add_distrib sum_sub_distrib sum_nonneg)
open Set (Icc Ioc Ioo Ioi)
open scoped ComplexConjugate Topology
macro "fct" F:term:max n:num : term => do
  let mut t := F
  for _ in [0:n.getNat] do t ← `(And.right $t)
  `(And.left $t)
macro "iint" : tactic => `(tactic| (apply Continuous.intervalIntegrable; fun_prop))
macro "scg" i:ident h:ident : tactic => `(tactic| refine Finset.sum_congr rfl fun $i $h => ?_)
notation "𝕚" => Complex.I
def pt (w:ℂ) (z:ℝ) : Space := !₂[w.re,w.im,z]
def W (x:Space) : ℂ := (x 0:ℝ) + (x 1:ℝ)*𝕚
@[simp] lemma W_pt (w z) : W (pt w z) = w := by simp [W,pt]
@[simp] lemma z_pt (w z) : pt w z 2 = z := by simp [pt]
@[fun_prop] lemma W_c : Continuous W := by unfold W; fun_prop
@[fun_prop] lemma pt_c : Continuous fun p:ℂ×ℝ => pt p.1 p.2 := by unfold pt; fun_prop
lemma W_sq (x) : ‖W x‖^2 = x 0^2+x 1^2 := by rw [Complex.sq_norm,W,Complex.normSq_add_mul_I]
lemma nsq (x:Space) : ‖x‖^2 = ‖W x‖^2+x 2^2 := by simp [W_sq,EuclideanSpace.norm_sq_eq,Fin.sum_univ_three]
lemma W_sub (x y) : W (x-y) = W x-W y := by simp [W]; ring
lemma dsq (x y:Space) : ‖x-y‖^2 = ‖W x-W y‖^2+(x 2-y 2)^2 := by simp [nsq,W_sub]
lemma pt_eq : ∃ e : ℝ × ℂ ≃ᵐ Space, MeasurePreserving e ∧ ∀ p, e p = pt p.2 p.1 := by
  refine ⟨((MeasurableEquiv.prodCongr (.refl ℝ) Complex.measurableEquivPi).trans (MeasurableEquiv.piFinSuccAbove (fun _:Fin 3 => ℝ) 2).symm).trans (MeasurableEquiv.toLp 2 _),?_,?_⟩
  --> ⊢ MeasurePreserving (⇑((((MeasurableEquiv.refl ℝ).prodCongr Complex.measurableEquivPi).trans (MeasurableEquiv.piFinSuccAbove (fun x => ℝ) 2).symm).trans (MeasurableEquiv.toLp 2 (Fin (2 + 1) → ℝ)))) volume volume
  · exact (PiLp.volume_preserving_toLp _).comp ((volume_preserving_piFinSuccAbove (fun _:Fin 3 => ℝ) 2).symm.comp ((MeasurePreserving.id volume).prod Complex.volume_preserving_equiv_pi))
  --> ⊢ ∀ (p : ℝ × ℂ), ((((MeasurableEquiv.refl ℝ).prodCongr Complex.measurableEquivPi).trans (MeasurableEquiv.piFinSuccAbove (fun x => ℝ) 2).symm).trans (MeasurableEquiv.toLp 2 (Fin (2 + 1) → ℝ))) p = pt p.2 p.1
  · intro p; ext i; /-> p : ℝ × ℂ;  i : Fin 3  ⊢ (… p).ofLp i = (pt p.2 p.1).ofLp i -/ fin_cases i <;> rfl
section
variable {E:Type} [NormedAddCommGroup E] [NormedSpace ℝ E]
lemma int_pt (F:Space→E) : ∫ x, F x = ∫ p:ℝ × ℂ, F (pt p.2 p.1) := by
  obtain ⟨e,h,k⟩ := pt_eq; /-> e : ℝ × ℂ ≃ᵐ Space;  h : MeasurePreserving (⇑e) volume volume;  k : ∀ (p : ℝ × ℂ), e p = pt p.2 p.1 -/ simp [←h.integral_comp',k]
lemma ib_pt (F:Space→E) : Integrable F ↔ Integrable fun p:ℝ × ℂ => F (pt p.2 p.1) := by
  obtain ⟨e,h,k⟩ := pt_eq; simp [←h.integrable_comp_emb e.measurableEmbedding,Function.comp_def,k]
lemma int_pt2 {F:Space→E} (h:Integrable F) : ∫ x, F x = ∫ z, ∫ w, F (pt w z) := by
  rw [int_pt]; /-> ⊢ ∫ (p : ℝ × ℂ), F (pt p.2 p.1) = ∫ (z : ℝ) (w : ℂ), F (pt w z) -/ exact integral_prod _ ((ib_pt F).1 h)
def cis (t:ℝ) : ℂ := Complex.exp (t*𝕚)
@[fun_prop] lemma cis_c : Continuous cis := by unfold cis; fun_prop
@[simp] lemma cis_n (t) : ‖cis t‖=1 := by simp [cis]
lemma polar (F:ℂ→E) : ∫ w, F w = ∫ p:ℝ×ℝ, p.1 • F (p.1*cis p.2) ∂((volume.restrict (Ioi 0)).prod (volume.restrict (Ioc (-π) π))) := by
  rw [←Complex.integral_comp_polarCoord_symm,←Measure.restrict_congr_set Ioo_ae_eq_Ioc,Measure.prod_restrict]
  --> ⊢ ∫ (p : ℝ × ℝ) in polarCoord.target, p.1 • F (↑Complex.polarCoord.symm p) = ∫ (p : ℝ × ℝ) in Ioi 0 ×ˢ Ioo (-π) π, p.1 • F (↑p.1 * cis p.2) ∂volume.prod volume
  simp [cis,Complex.exp_mul_I,polarCoord_target,Measure.volume_eq_prod]
lemma pp : -π ≤ π := by linarith [pi_pos]
lemma polar_sep {K:Type} [RCLike K] (F:ℂ→K) (f g:ℝ→K) (h:∀ r>(0:ℝ), ∀ t, r•F (r*cis t) = f r*g t) :
    ∫ w, F w = (∫ r in Ioi 0, f r)*∫ t in -π..π, g t := by
  rw [polar,intervalIntegral.integral_of_le pp,←integral_prod_mul,Measure.prod_restrict]
  --> ⊢ ∫ (p : ℝ × ℝ) in Ioi 0 ×ˢ Ioc (-π) π, p.1 • F (↑p.1 * cis p.2) ∂volume.prod volume = ∫ (z : ℝ × ℝ) in Ioi 0 ×ˢ Ioc (-π) π, f z.1 * g z.2 ∂volume.prod volume
  exact setIntegral_congr_fun (measurableSet_Ioi.prod measurableSet_Ioc) fun p hp => h _ hp.1 _
lemma ib_box {F:ℝ×ℝ→E} (h:Continuous F) (a b c d:ℝ) : IntegrableOn F (Ioc a b ×ˢ Ioc c d) :=
  (h.continuousOn.integrableOn_compact (isCompact_Icc.prod isCompact_Icc)).mono_set (Set.prod_mono Set.Ioc_subset_Icc_self Set.Ioc_subset_Icc_self)
lemma int_box {F:ℝ×ℝ→E} (h:Continuous F) {a b c d:ℝ} (h1:a≤b) (h2:c≤d) : ∫ p in Ioc a b ×ˢ Ioc c d, F p = ∫ x in a..b, ∫ y in c..d, F (x,y) := by
  simp only [intervalIntegral.integral_of_le,h1,h2]; /-> ⊢ … = ∫ (x : ℝ) in Ioc a b, ∫ (y : ℝ) in Ioc c d, F (x, y) ∂volume ∂volume -/ exact setIntegral_prod _ (ib_box h ..)
lemma cyl_int {G F:Space→E} (hG:Integrable G) (hF:Continuous F) {a b c d:ℝ} (h0:0≤a) (h1:a≤b) (h2:c≤d)
    (h:∀ x, 0<‖W x‖ → G x = if ‖W x‖∈Ioc a b ∧ x 2∈Ioc c d then F x else 0) :
    ∫ x, G x = ∫ z in c..d, ∫ r in a..b, r • ∫ t in -π..π, F (pt (r*cis t) z) := by
  rw [int_pt2 hG,intervalIntegral.integral_of_le h2,←integral_indicator measurableSet_Ioc]
  --> ⊢ ∫ (z : ℝ) (w : ℂ), G (pt w z) = ∫ (x : ℝ), (Ioc c d).indicator (fun x => ∫ (r : ℝ) in a..b, r • ∫ (t : ℝ) in -π..π, F (pt (↑r * cis t) x)) x ∂volume
  congr 1; ext z
  --> z : ℝ  ⊢ ∫ (w : ℂ), G (pt w z) = (Ioc c d).indicator … z
  rw [polar,Measure.prod_restrict]
  --> ⊢ ∫ (p : ℝ × ℝ) in Ioi 0 ×ˢ Ioc (-π) π, p.1 • G (pt (↑p.1 * cis p.2) z) ∂volume.prod volume = …
  have k := fun (r:ℝ) (hr:0<r) t => h (pt (r*cis t) z) (by simp [hr.ne'])
  --> k : ∀ (r : ℝ), 0 < r → ∀ (t : ℝ), G (pt (↑r * cis t) z) = if ‖W (pt (↑r * cis t) z)‖ ∈ Ioc a b ∧ (pt (↑r * cis t) z).ofLp 2 ∈ Ioc c d then F (pt (↑r * cis t) z) else 0
  simp only [W_pt,z_pt,norm_mul,cis_n,mul_one,Complex.norm_real,norm_eq_abs] at k
  --> k : ∀ (r : ℝ), 0 < r → ∀ (t : ℝ), G (pt (↑r * cis t) z) = if |r| ∈ Ioc a b ∧ z ∈ Ioc c d then F (pt (↑r * cis t) z) else 0
  by_cases hz: z∈Ioc c d
  --> hz : z ∈ Ioc c d
  · simp only [Set.indicator_of_mem hz,←intervalIntegral.integral_smul]
    --> ⊢ … = ∫ (r : ℝ) in a..b, ∫ (x : ℝ) in -π..π, r • F (pt (↑r * cis x) z)
    rw [←int_box (F:=fun p => p.1•F (pt (p.1*cis p.2) z)) (by fun_prop) h1 pp,
      setIntegral_eq_of_subset_of_forall_diff_eq_zero (s:=Ioc a b ×ˢ Ioc (-π) π) (measurableSet_Ioi.prod measurableSet_Ioc) (fun p hp => ⟨h0.trans_lt hp.1.1,hp.2⟩)]
    --> ⊢ ∫ (x : ℝ × ℝ) in Ioc a b ×ˢ Ioc (-π) π, x.1 • G (pt (↑x.1 * cis x.2) z) ∂volume.prod volume = ∫ (p : ℝ × ℝ) in Ioc a b ×ˢ Ioc (-π) π, p.1 • F (pt (↑p.1 * cis p.2) z)
    · refine setIntegral_congr_fun (measurableSet_Ioc.prod measurableSet_Ioc) fun p hp => ?_
      --> p : ℝ × ℝ;  hp : p ∈ Ioc a b ×ˢ Ioc (-π) π
      --> ⊢ p.1 • G (pt (↑p.1 * cis p.2) z) = p.1 • F (pt (↑p.1 * cis p.2) z)
      have := h0.trans_lt hp.1.1
      --> this : 0 < p.1
      rw [k _ this,abs_of_pos this,if_pos ⟨hp.1,hz⟩]
    --> ⊢ ∀ x ∈ Ioi 0 ×ˢ Ioc (-π) π \ Ioc a b ×ˢ Ioc (-π) π, x.1 • G (pt (↑x.1 * cis x.2) z) = 0
    · intro p hp; /-> p : ℝ × ℝ;  hp : p ∈ Ioi 0 ×ˢ Ioc (-π) π \ Ioc a b ×ˢ Ioc (-π) π  ⊢ p.1 • G (pt (↑p.1 * cis p.2) z) = 0 -/ rw [k _ hp.1.1,abs_of_pos hp.1.1,if_neg (fun q => hp.2 ⟨q.1,hp.1.2⟩),smul_zero]
  --> hz : z ∉ Ioc c d
  · rw [Set.indicator_of_notMem hz]
    --> ⊢ ∫ (p : ℝ × ℝ) in Ioi 0 ×ˢ Ioc (-π) π, p.1 • G (pt (↑p.1 * cis p.2) z) ∂volume.prod volume = 0
    refine setIntegral_eq_zero_of_forall_eq_zero fun p hp => ?_
    --> p : ℝ × ℝ;  hp : p ∈ Ioi 0 ×ˢ Ioc (-π) π  ⊢ p.1 • G (pt (↑p.1 * cis p.2) z) = 0
    rw [k _ hp.1,if_neg (fun q => hz q.2),smul_zero]
abbrev Cf (n:ℕ) := Fin n → Space
def ins {n} (i:Fin (n+1)) (y:Space) (x:Cf n) : Cf (n+1) := Fin.insertNth (α:=fun _=>Space) i y x
@[simp] lemma ins1 {n} (i:Fin (n+1)) (y x) : ins i y x i = y := by simp [ins]
@[simp] lemma ins2 {n} (i:Fin (n+1)) (y x j) : ins i y x (i.succAbove j) = x j := by simp [ins]
lemma ib_ins {n} (i:Fin (n+1)) (F:Cf (n+1)→E) : Integrable F ↔ Integrable (fun p:Space×Cf n => F (ins i p.1 p.2)) (volume.prod volume) :=
  ((volume_preserving_piFinSuccAbove (fun _ => Space) i).symm.integrable_comp_emb (MeasurableEquiv.measurableEmbedding _)).symm
lemma int_ins {n} (i:Fin (n+1)) {F:Cf (n+1)→E} (h:Integrable F) : ∫ x, F x = ∫ x, ∫ y, F (ins i y x) := by
  rw [←(volume_preserving_piFinSuccAbove (fun _ => Space) i).symm.integral_comp']
  --> ⊢ ∫ (x : Space × (Fin n → Space)), F ((MeasurableEquiv.piFinSuccAbove (fun x => Space) i).symm x) ∂volume = …
  exact integral_prod_symm _ ((ib_ins i F).1 h)
end
def HI {X K:Type} [MeasureSpace X] [RCLike K] (f:X→K) (v:K) : Prop := Integrable f ∧ ∫ x, f x = v
section
variable {X K:Type} [MeasureSpace X] [RCLike K] {f g:X→K} {u v:K}
lemma HI.cg (h:HI f u) (a:∀ x, g x=f x) (b:v=u) : HI g v := by rwa [funext a,b]
lemma HI.add (h:HI f u) (k:HI g v) : HI (fun x => f x+g x) (u+v) := ⟨h.1.add k.1,by rw [integral_add h.1 k.1,h.2,k.2]⟩
lemma HI.sub (h:HI f u) (k:HI g v) : HI (fun x => f x-g x) (u-v) := ⟨h.1.sub k.1,by rw [integral_sub h.1 k.1,h.2,k.2]⟩
lemma HI.mul (h:HI f u) (c:K) : HI (fun x => c*f x) (c*u) := ⟨h.1.const_mul c,by rw [integral_const_mul,h.2]⟩
lemma HI.sum {ι} (s:Finset ι) {f:ι→X→K} {u:ι→K} (h:∀ i∈s, HI (f i) (u i)) : HI (fun x => ∑ i∈s, f i x) (∑ i∈s, u i) := …  -- left out, as it's much like another proof
lemma HI.of (h:Integrable f) : HI f (∫ x, f x) := ⟨h,rfl⟩
lemma HI.C {f:X→ℝ} {u} (h:HI f u) : HI (fun x => (f x:ℂ)) u := ⟨h.1.ofReal,by rw [integral_complex_ofReal,h.2]⟩
lemma HI.re {f:X→ℂ} {u} (h:HI f u) : HI (fun x => (f x).re) u.re := ⟨h.1.re,by rw [←h.2]; exact integral_re h.1⟩
lemma HI.R {f:X→ℝ} {u:ℝ} (h:HI (fun x => (f x:ℂ)) u) : HI f u := h.re
lemma HI.le {f g:X→ℝ} {u v} (h:HI f u) (k:HI g v) (l:∀ x, f x≤g x) : u≤v := by rw [←h.2,←k.2]; exact integral_mono h.1 k.1 l
lemma HI.nn {f:X→ℝ} {u} (h:HI f u) (l:∀ x, 0≤f x) : 0≤u := by rw [←h.2]; /-> ⊢ 0 ≤ ∫ (x : X), f x -/ exact integral_nonneg l
lemma HI.sep {f:ℂ→ℂ} {g:ℝ→ℂ} {u v} (h:HI f u) (k:HI g v) : HI (fun x:Space => g (x 2)*f (W x)) (v*u) := by
  rw [HI,ib_pt,int_pt,←h.2,←k.2]; simp only [W_pt,z_pt]; /-> ⊢ Integrable (fun p => g p.1 * f p.2) volume ∧ ∫ (p : ℝ × ℂ), g p.1 * f p.2 = (∫ (x : ℝ), g x) * ∫ (x : ℂ), f x -/ exact ⟨k.1.mul_prod h.1,integral_prod_mul g f⟩
lemma HI.sh {G:Type} [MeasureSpace G] [AddGroup G] [MeasurableAdd G] [(volume:Measure G).IsAddRightInvariant] {f:G→K} (h:HI f u) (c:G) : HI (fun x => f (x-c)) u :=
  ⟨h.1.comp_sub_right c,by rw [integral_sub_right_eq_self,h.2]⟩
end
lemma g0 {A:ℝ} (h:0<A) : HI (fun x:ℝ => exp (-A*x^2)) √(π/A) := ⟨integrable_exp_neg_mul_sq h,integral_gaussian A⟩
lemma g1 {A t:ℝ} (h:0<A) (k:0≤t) (a b:ℝ) : HI (fun x:ℝ => exp (-A*(x-a)^2)*exp (-t*(x-b)^2)) (z1 A t (a-b)) := by
  have p : 0<A+t := by linarith
  refine (((g0 p).sh ((A*a+t*b)/(A+t))).mul (exp (-(A*t/(A+t))*(a-b)^2))).cg (fun x => ?_) (mul_comm _ _)
  --> x : ℝ
  --> ⊢ … = rexp (-(A * t / (A + t)) * (a - b) ^ 2) * rexp (-(A + t) * (x - (A * a + t * b) / (A + t)) ^ 2)
  simp only [←exp_add]; congr 1; field_simp; /-> ⊢ (-(A * (x - a) ^ 2) + -(t * (x - b) ^ 2)) * (A + t) = -(A * t * (a - b) ^ 2) + -(x * (A + t) - (A * a + t * b)) ^ 2 -/ ring
lemma radm (p:ℕ) {A:ℝ} (h:0<A) : ∫ r in Ioi (0:ℝ), r^(2*p+1)*exp (-A*r^2) = p.factorial/A^(p+1)/2 := by
  have := integral_rpow_mul_exp_neg_mul_rpow (p:=2) (q:=(2*p+1:ℕ)) two_pos (by linarith [Nat.cast_nonneg (α:=ℝ) (2*p+1)]) h
  --> this : ∫ (x : ℝ) in Ioi 0, x ^ ↑(2 * p + 1) * rexp (-A * x ^ 2) = A ^ (-(↑(2 * p + 1) + 1) / 2) * (1 / 2) * Gamma ((↑(2 * p + 1) + 1) / 2)
  simp only [rpow_natCast,rpow_two] at this
  --> this : ∫ (x : ℝ) in Ioi 0, x ^ (2 * p + 1) * rexp (-A * x ^ 2) = …
  rw [this,neg_div,show (((2*p+1:ℕ):ℝ)+1)/2=p+1 by push_cast; ring,Gamma_nat_eq_factorial,rpow_neg h.le]
  --> ⊢ (A ^ (↑p + 1))⁻¹ * (1 / 2) * ↑p.factorial = ↑p.factorial / A ^ (p + 1) / 2
  norm_cast; push_cast; /-> ⊢ (A ^ (p + 1))⁻¹ * (1 / 2) * ↑p.factorial = ↑p.factorial / A ^ (p + 1) / 2 -/ ring
def tl (A:ℝ) (x:Space) : ℝ := exp (-A*‖x‖^2)/‖x‖
lemma tl_nn (A x) : 0≤tl A x := by unfold tl; /-> ⊢ 0 ≤ rexp (-A * ‖x‖ ^ 2) / ‖x‖ -/ positivity
lemma tl_HI {A:ℝ} (h:0<A) : HI (tl A) (2*π/A) := by
  have : ∫ x, tl A x = 2*π/A := by
    refine (integral_fun_norm_addHaar (volume:Measure Space) (fun r => exp (-A*r^2)/r)).trans ?_
    --> ⊢ Module.finrank ℝ Space • volume.real (Metric.ball 0 1) • ∫ (y : ℝ) in Ioi 0, y ^ (Module.finrank ℝ Space - 1) • (rexp (-A * y ^ 2) / y) = 2 * π / A
    rw [setIntegral_congr_fun measurableSet_Ioi (g:=fun r:ℝ => r^(2*0+1)*exp (-A*r^2)) (fun r (hr:0<r) => by simp; field_simp),radm 0 h]
    --> ⊢ Module.finrank ℝ Space • volume.real (Metric.ball 0 1) • (↑(Nat.factorial 0) / A ^ (0 + 1) / 2) = 2 * π / A
    simp [Measure.real,ENNReal.toReal_ofReal (show 0≤π*4/3 by positivity)]; /-> ⊢ 3 * (π * 4 / 3 * (A⁻¹ / 2)) = 2 * π / A -/ ring
  exact ⟨.of_integral_ne_zero (by rw [this]; positivity),this⟩
lemma inv_tl (x:Space) : 1/‖x‖ ≤ 1+tl 1 x := by
  unfold tl
  --> ⊢ 1 / ‖x‖ ≤ 1 + rexp (-1 * ‖x‖ ^ 2) / ‖x‖
  rcases (norm_nonneg x).eq_or_lt with h|h
  --> h : 0 = ‖x‖
  · simp [←h]
  --> h : 0 < ‖x‖
  rw [←sub_le_iff_le_add,←sub_div,div_le_one h]
  --> ⊢ 1 - rexp (-1 * ‖x‖ ^ 2) ≤ ‖x‖
  rcases le_total ‖x‖ 1 with k|k
  --> k : ‖x‖ ≤ 1
  · nlinarith [add_one_le_exp (-1*‖x‖^2)]
  --> k : 1 ≤ ‖x‖
  · linarith [exp_pos (-1*‖x‖^2)]
def BI (f:Space→ℂ) : Prop := Integrable f ∧ ∃ C, ∀ x, ‖f x‖≤C
lemma BI.ker {f} (h:BI f) : ∃ C, ∀ c, Integrable (fun y => (1/‖y-c‖:ℝ)*f y) ∧ ∫ y, ‖(1/‖y-c‖:ℝ)*f y‖ ≤ C := by
  obtain ⟨h,C,k⟩ := h
  --> h : Integrable f volume;  C : ℝ;  k : ∀ (x : Space), ‖f x‖ ≤ C
  refine ⟨(∫ y, ‖f y‖)+C*(2*π/1),fun c => ?_⟩
  --> c : Space  ⊢ … ∧ … ≤ (∫ (y : Space), ‖f y‖) + C * (2 * π / 1)
  have a := (HI.of h.norm).add (((tl_HI one_pos).sh c).mul C)
  --> a : HI (fun x => ‖f x‖ + C * tl 1 (x - c)) ((∫ (x : Space), ‖f x‖) + C * (2 * π / 1))
  have b y : ‖(1/‖y-c‖:ℝ)*f y‖ ≤ ‖f y‖+C*tl 1 (y-c) := by
    rw [norm_mul,Complex.norm_of_nonneg (by positivity)]
    --> ⊢ 1 / ‖y - c‖ * ‖f y‖ ≤ ‖f y‖ + C * tl 1 (y - c)
    nlinarith [inv_tl (y-c),k y,norm_nonneg (f y),tl_nn 1 (y-c)]
  have d : Integrable (fun y => (1/‖y-c‖:ℝ)*f y) := a.1.mono' (.mul (Measurable.aestronglyMeasurable (by fun_prop)) h.1) (.of_forall b)
  exact ⟨d,(HI.of d.norm).le a b⟩
lemma prod1 {n} (f:Fin n→Space→ℂ) (a:Fin n) (k:Space→ℂ) (x:Cf n) : k (x a)*∏ i, f i (x i) = ∏ i, (if i=a then k (x i) else 1)*f i (x i) := by
  rw [Finset.prod_mul_distrib]; /-> ⊢ k (x a) * ∏ i, f i (x i) = (∏ x_1, if x_1 = a then k (x x_1) else 1) * ∏ x_1, f x_1 (x x_1) -/ simp
lemma HI.pi {n} {f:Fin n→Space→ℂ} (h:∀ i, Integrable (f i)) : HI (fun x:Cf n => ∏ i, f i (x i)) (∏ i, ∫ y, f i y) :=
  ⟨Integrable.fintype_prod h,integral_fintype_prod_volume_eq_prod f⟩
lemma ib_en {n} {f:Fin n→Space→ℂ} (h:∀ i, BI (f i)) (a c) : Integrable fun x:Cf n => (1/‖x a-c‖:ℝ)*∏ i, f i (x i) := by
  simp only [prod1 f a fun y => (1/‖y-c‖:ℝ)]
  --> ⊢ Integrable (fun x => ∏ i, (if i = a then ↑(1 / ‖x i - c‖) else 1) * f i (x i)) volume
  refine (HI.pi (f:=fun i y => (if i=a then ((1/‖y-c‖:ℝ):ℂ) else 1)*f i y) fun i => ?_).1
  --> i : Fin n  ⊢ Integrable (fun y => (if i = a then ↑(1 / ‖y - c‖) else 1) * f i y) volume
  split_ifs
  --> h✝ : i = a  ⊢ Integrable (fun y => ↑(1 / ‖y - c‖) * f i y) volume
  exacts [((h i).ker.choose_spec c).1,(h i).1.const_mul 1]
lemma ib_ee {n} {f:Fin (n+1)→Space→ℂ} (h:∀ i, BI (f i)) {a b} (ab:b≠a) : Integrable fun x:Cf (n+1) => (1/‖x a-x b‖:ℝ)*∏ i, f i (x i) := by
  obtain ⟨b,rfl⟩ := Fin.exists_succAbove_eq ab
  --> b : Fin n;  ab : a.succAbove b ≠ a
  --> ⊢ Integrable (fun x => ↑(1 / ‖x a - x (a.succAbove b)‖) * ∏ i, f i (x i)) volume
  obtain ⟨C,k⟩ := (h a).ker
  --> C : ℝ
  --> k : ∀ (c : Space), Integrable (fun y => ↑(1 / ‖y - c‖) * f a y) volume ∧ ∫ (y : Space), ‖↑(1 / ‖y - c‖) * f a y‖ ≤ C
  have p := (HI.pi fun i => (h (a.succAbove i)).1).1
  --> p : Integrable (fun x => ∏ i, f (a.succAbove i) (x i)) volume
  rw [ib_ins a]; simp only [Fin.prod_univ_succAbove _ a,ins1,ins2,←mul_assoc]
  --> ⊢ Integrable (fun p => ↑(1 / ‖p.1 - p.2 b‖) * f a p.1 * ∏ x, f (a.succAbove x) (p.2 x)) (volume.prod volume)
  have m : AEStronglyMeasurable (fun p:Space×Cf n => (1/‖p.1-p.2 b‖:ℝ)*f a p.1*∏ i, f (a.succAbove i) (p.2 i)) (volume.prod volume) :=
    ((Measurable.aestronglyMeasurable (by fun_prop)).mul (h a).1.1.comp_fst).mul p.1.comp_snd
  refine (integrable_prod_iff' m).2 ⟨.of_forall fun x => (k (x b)).1.mul_const (∏ i, f (a.succAbove i) (x i)),(p.norm.const_mul C).mono' m.prod_swap.norm.integral_prod_right' (.of_forall fun x => ?_)⟩
  --> x : Cf n
  --> ⊢ ‖∫ (x_1 : Space), ‖↑(1 / ‖(x_1, x).1 - (x_1, x).2 b‖) * f a (x_1, x).1 * ∏ i, f (a.succAbove i) ((x_1, x).2 i)‖‖ ≤ C * ‖∏ i, f (a.succAbove i) (x i)‖
  rw [norm_of_nonneg (by positivity)]; dsimp only
  --> ⊢ ∫ (x_1 : Space), ‖↑(1 / ‖x_1 - x b‖) * f a x_1 * ∏ i, f (a.succAbove i) (x i)‖ ≤ C * ‖∏ i, f (a.succAbove i) (x i)‖
  simp only [norm_mul _ (∏ i, f (a.succAbove i) (x i)),integral_mul_const]; gcongr; /-> ⊢ ∫ (a_1 : Space), ‖↑(1 / ‖a_1 - x b‖) * f a a_1‖ ≤ C -/ exact (k _).2
lemma ae_ne {n} (a:Fin (n+1)) (c:Cf n→Space) (hc:Measurable c) : ∀ᵐ x:Cf (n+1), x a ≠ c (fun j => x (a.succAbove j)) := by
  have : ∀ᵐ p:Cf n×Space ∂(volume.prod volume), p.2≠c p.1 :=
    (Measure.ae_prod_iff_ae_ae (measurableSet_eq_fun measurable_snd (hc.comp measurable_fst)).compl).2 (.of_forall fun x => Measure.ae_ne volume (c x))
  exact (Measure.measurePreserving_swap.comp (volume_preserving_piFinSuccAbove (fun _ => Space) a)).quasiMeasurePreserving.ae this
lemma ae_inj {n} : ∀ᵐ x:Cf (n+1), ∀ a b, b≠a → x a≠x b := by
  simp only [ae_all_iff]; intro a b ab
  obtain ⟨b,rfl⟩ := Fin.exists_succAbove_eq ab
  exact ae_ne a (fun x => x b) (by fun_prop)
def Rn (k:ℕ) : Space := pt 0 (zn k)
lemma ae_nuc {n} : ∀ᵐ x:Cf (n+1), ∀ a k, x a≠Rn k := by
  simp only [ae_all_iff]; intro a k; /-> a : Fin (n + 1);  k : ℕ  ⊢ ∀ᵐ (a_1 : Cf (n + 1)), a_1 a ≠ Rn k -/ exact ae_ne a (fun _ => Rn k) (by fun_prop)
lemma coul_eq {n} (x:Cf n) : coulomb nuclei x = ∑ i, ∑ j∈Finset.Iio i, 1/‖x i-x j‖ - 4*∑ i, ∑ k∈range 9, 1/‖x i-Rn k‖ := by
  rw [coulomb,mul_sum,←sum_sub_distrib]; scg i h; congr 1
  --> i : Fin n;  h : i ∈ Finset.univ
  --> ⊢ (List.map (fun n => n.1 / ‖x i - n.2‖) nuclei).sum = 4 * ∑ k ∈ range 9, 1 / ‖x i - Rn k‖
  norm_num [nuclei,Finset.sum_range_succ,Rn,pt,zn]; ring
lemma nucrep : 496.9272≤nuclearRepulsion nuclei ∧ nuclearRepulsion nuclei≤496.9273 := …  -- left out, as it's much like another proof
def AA (r:Space) : Space := !₂[-130*r 1/2,130*r 0/2,0]
@[fun_prop] lemma AA_c : Continuous AA := by unfold AA; /-> ⊢ Continuous fun r => !₂[-130 * r.ofLp 1 / 2, 130 * r.ofLp 0 / 2, 0] -/ fun_prop
def ev (k:Fin 3) : Space := EuclideanSpace.single k 1
def D1 (f:Space→ℂ) (k:Fin 3) (x:Space) : ℂ := fderiv ℝ f x (ev k)+𝕚*(AA x k:ℝ)*f x
def DN {n} (f:Cf n→ℂ) (i:Fin n) (k:Fin 3) (x:Cf n) : ℂ := fderiv ℝ f x (Pi.single i (ev k))+𝕚*(AA (x i) k:ℝ)*f x
def En {n} (f:Cf n→ℂ) (x:Cf n) : ℝ := (∑ i, ∑ k, ‖DN f i k x‖^2/2)+(coulomb nuclei x+nuclearRepulsion nuclei)*‖f x‖^2
def Anti {n} (f:Cf n→ℂ) : Prop := ∀ i j, i≠j → ∀ x, f (x∘Equiv.swap i j) = -f x
abbrev Sm {X:Type} [NormedAddCommGroup X] [NormedSpace ℝ X] (f:X→ℂ) : Prop := ContDiff ℝ (⊤:ℕ∞) f
lemma dif {X:Type} [NormedAddCommGroup X] [NormedSpace ℝ X] {f:X→ℂ} (h:Sm f) : Differentiable ℝ f := h.differentiable (by simp)
lemma cfd {X:Type} [NormedAddCommGroup X] [NormedSpace ℝ X] {f:X→ℂ} (h:Sm f) : Continuous (fderiv ℝ f) := h.continuous_fderiv (by simp)
lemma DN_eq {n} {f:Cf n→ℂ} (h:Sm f) (i k x y) : DN f i k (Function.update x i y) = D1 (fun y => f (Function.update x i y)) k y := by
  have := ((dif h _).hasFDerivAt.comp y (hasFDerivAt_update (𝕜:=ℝ) x (i:=i) y)).fderiv
  --> this : fderiv ℝ (f ∘ Function.update x i) y = fderiv ℝ f (Function.update x i y) ∘SL ContinuousLinearMap.pi (Pi.single i (ContinuousLinearMap.id ℝ Space))
  simp only [Function.comp_def] at this
  --> this : fderiv ℝ (fun x_1 => f (Function.update x i x_1)) y = …
  simp only [DN,D1,this,Function.update_self,ContinuousLinearMap.comp_apply]
  --> ⊢ (fderiv ℝ f (Function.update x i y)) (Pi.single i (ev k)) + 𝕚 * ↑((AA y).ofLp k) * f (Function.update x i y) = (fderiv ℝ f (Function.update x i y)) ((ContinuousLinearMap.pi (Pi.single i (ContinuousLinearMap.id ℝ Space))) (ev k)) + 𝕚 * ↑((AA y).ofLp k) * f (Function.update x i y)
  congr 2; ext1 j; /-> j : Fin n  ⊢ Pi.single i (ev k) j = (ContinuousLinearMap.pi (Pi.single i (ContinuousLinearMap.id ℝ Space))) (ev k) j -/ by_cases e:j=i <;> simp [e]
lemma csq (z:ℂ) : ((‖z‖^2:ℝ):ℂ) = conj z*z := by simp [Complex.conj_mul']
lemma ib_cs {X E F:Type} [NormedAddCommGroup X] [MeasureSpace X] [BorelSpace X] [IsFiniteMeasureOnCompacts (volume:Measure X)] [NormedSpace ℝ X] [NormedAddCommGroup E] [NormedAddCommGroup F] [NormedSpace ℝ F] {f:X→F} (h:HasCompactSupport f) {g:X→E} (c:Continuous g) (k:∀ x, f x=0 → fderiv ℝ f x=0 → g x=0) : Integrable g :=
  c.integrable_of_hasCompactSupport (.intro h fun x hx => k x (image_eq_zero_of_notMem_tsupport hx) (fderiv_of_notMem_tsupport ℝ hx))
lemma ftc {f g:ℝ→ℝ} (h:∀ x, HasDerivAt f (g x) x) (c:Continuous g) (a b) : ∫ x in a..b, g x = f b-f a :=
  intervalIntegral.integral_eq_sub_of_hasDerivAt (fun x _ => h x) (c.intervalIntegrable _ _)
lemma hid (x:ℝ) : HasDerivAt (fun x => x) 1 x := hasDerivAt_id x
lemma hga (A x:ℝ) : HasDerivAt (fun x => exp (-A*x^2)) (-2*A*x*exp (-A*x^2)) x :=
  (((hid x).fun_pow 2).const_mul (-A)).exp.congr_deriv (by simp; ring)
lemma findc {g:ℕ→ℝ} {n} {x} (a:g 0<x) (b:x≤g n) : ∃ i<n, g i<x ∧ x≤g (i+1) := by
  induction n with
  | zero => linarith
  | succ n ih =>
    rcases le_or_gt x (g n) with h|h
    · obtain ⟨i,p,q⟩ := ih h; exact ⟨i,by omega,q⟩
    · exact ⟨n,by omega,h,b⟩
lemma gmono {g:ℕ→ℝ} {n} (h:∀ i<n, g i<g (i+1)) {i j} (a:i≤j) (b:j≤n) : g i≤g j := …  -- left out, as it's much like another proof
def Li (t a b:ℝ) : ℝ := (1-t)*a+t*b
lemma lp_le {t a b c d} (h:t∈Icc (0:ℝ) 1) (p:a≤c) (q:b≤d) : Li t a b≤Li t c d := by unfold Li; nlinarith [h.1,h.2]
@[simp] lemma lp_s (t a) : Li t a a=a := by unfold Li; ring
lemma le_lp {t a c d} (h:t∈Icc (0:ℝ) 1) (p:a≤c) (q:a≤d) : a≤Li t c d := by simpa using lp_le h p q
def fr (a b x:ℝ) : ℝ := (x-a)/(b-a)
lemma fr_m {a b x} (h:a<b) (k:x∈Icc a b) : fr a b x∈Icc 0 1 := ⟨div_nonneg (by linarith [k.1]) (by linarith),(div_le_one (by linarith)).2 (by linarith [k.2])⟩
lemma lp_fr {a b:ℝ} (h:a<b) (x) : Li (fr a b x) a b=x := by have := (sub_pos.2 h).ne'; unfold Li fr; field_simp; /-> this : b - a ≠ 0  ⊢ a * (b - a - (x - a)) + (x - a) * b = x * (b - a) -/ ring
structure Pot (P:ℝ→ℝ→ℝ) : Prop where
  c : Continuous fun p:ℝ×ℝ => P p.1 p.2
  crude : ∀ r>0, ∀ z, -36≤r*P r z
  out : ∀ r>0, ∀ z, (0.5<r ∨ z≤zg 0 ∨ zg (nz+1)<z) → 1≤P r z
  inn : ∀ i<nr, ∀ j<nz+1, ∀ r∈Icc (rg i) (rg (i+1)), ∀ z∈Icc (zg j) (zg (j+1)),
    Li (fr (rg i) (rg (i+1)) r) (Li (fr (zg j) (zg (j+1)) z) (Vn i j) (Vn i (j+1))) (Li (fr (zg j) (zg (j+1)) z) (Vn (i+1) j) (Vn (i+1) (j+1))) ≤ P r z
lemma arch0 : ∃ C>0, ∀ g:ℝ→ℝ, Continuous g → ∫ y:Space in Metric.ball 0 1, g (y 2/‖y‖) = C*∫ u in (-1:ℝ)..1, g u := by
  refine ⟨2*π/3,by positivity,fun g hg => ?_⟩
  --> g : ℝ → ℝ;  hg : Continuous g
  --> ⊢ ∫ (y : Space) in Metric.ball 0 1, g (y.ofLp 2 / ‖y‖) = 2 * π / 3 * ∫ (u : ℝ) in -1..1, g u
  obtain ⟨B,hB⟩ := (isCompact_closedBall (0:ℝ) 1).exists_bound_of_continuousOn hg.continuousOn
  --> B : ℝ;  hB : ∀ x ∈ Metric.closedBall 0 1, ‖g x‖ ≤ B
  have gb (a b:ℝ) (h:|a|≤|b|) : ‖g (a/b)‖≤B := hB _ (by simpa using div_le_one_of_le₀ h (abs_nonneg _))
  let H : ℂ→ℝ := (Metric.ball 0 1).indicator fun v => max v.im 0*g (v.re/‖v‖)
  have iH : Integrable H := by
    refine IntegrableOn.integrable_indicator (Measure.integrableOn_of_bounded (M:=1*B) measure_ball_lt_top.ne (Measurable.aestronglyMeasurable (by fun_prop)) (ae_restrict_of_forall_mem measurableSet_ball fun v hv => ?_)) measurableSet_ball
    --> v : ℂ;  hv : v ∈ Metric.ball 0 1  ⊢ ‖max v.im 0 * g (v.re / ‖v‖)‖ ≤ 1 * B
    rw [norm_mul]; gcongr
    --> ⊢ ‖max v.im 0‖ ≤ 1
    · rw [norm_of_nonneg (le_max_right ..)]; /-> ⊢ max v.im 0 ≤ 1 -/ exact max_le (v.im_le_norm.trans (mem_ball_zero_iff.1 hv).le) zero_le_one
    --> ⊢ ‖g (v.re / ‖v‖)‖ ≤ B
    · exact gb _ _ (by simpa using v.abs_re_le_norm)
  have e1 : ∫ y:Space in Metric.ball 0 1, g (y 2/‖y‖) = (∫ v, H v)*(2*π) := by
    have m := Complex.volume_preserving_equiv_real_prod.symm
    --> m : MeasurePreserving (⇑Complex.measurableEquivRealProd.symm) volume volume
    rw [←integral_indicator measurableSet_ball,int_pt2 (IntegrableOn.integrable_indicator (Measure.integrableOn_of_bounded (M:=B) measure_ball_lt_top.ne (Measurable.aestronglyMeasurable (by fun_prop)) (.of_forall fun y:Space => gb _ _ (by simpa using PiLp.norm_apply_le y 2))) measurableSet_ball),
      ←m.integral_comp']
    --> ⊢ ∫ (z : ℝ) (w : ℂ), (Metric.ball 0 1).indicator (fun y => g (y.ofLp 2 / ‖y‖)) (pt w z) = (∫ (x : ℝ × ℝ), H (Complex.measurableEquivRealProd.symm x) ∂volume) * (2 * π)
    erw [integral_prod _ (m.integrable_comp_of_integrable iH)]
    --> ⊢ … = (∫ (x : ℝ) (y : ℝ), (H ∘ ⇑…) (x, y)) * (2 * π)
    rw [←integral_mul_const]; congr 1; ext z
    --> z : ℝ  ⊢ ∫ (w : ℂ), … = (∫ (y : ℝ), … (z, y)) * (2 * π)
    rw [polar_sep _ (fun r => H ⟨z,r⟩) (fun _ => 1),setIntegral_eq_integral_of_forall_compl_eq_zero]
    --> ⊢ (∫ (x : ℝ), H { re := z, im := x }) * ∫ (t : ℝ) in -π..π, 1 = …
    · simp [two_mul]
    --> ⊢ ∀ x ∉ Ioi 0, H { re := z, im := x } = 0
    · intro r hr; simp at hr; /-> r : ℝ;  hr : r ≤ 0  ⊢ H { re := z, im := r } = 0 -/ simp [H,hr]
    --> ⊢ ∀ r > 0, ∀ (t : ℝ), r • (Metric.ball 0 1).indicator (fun y => g (y.ofLp 2 / ‖y‖)) (pt (↑r * cis t) z) = H { re := z, im := r } * 1
    · intro r hr t
      --> r : ℝ;  hr : r > 0;  t : ℝ
      have : ‖pt (r*cis t) z‖=‖(⟨z,r⟩:ℂ)‖ := by
        rw [←sq_eq_sq₀ (norm_nonneg _) (norm_nonneg _),nsq,Complex.sq_norm ⟨z,r⟩]; simp; /-> ⊢ r ^ 2 + z ^ 2 = z * z + r * r -/ ring
      simp [H,Set.indicator,this,hr.le]
  rw [e1,polar_sep H ((Set.Iio 1).indicator fun r => r^2) (fun t => max (sin t) 0*g (cos t))]
  --> ⊢ ((∫ (r : ℝ) in Ioi 0, (Set.Iio 1).indicator (fun r => r ^ 2) r) * ∫ (t : ℝ) in -π..π, max (sin t) 0 * g (cos t)) * (2 * π) = 2 * π / 3 * ∫ (u : ℝ) in -1..1, g u
  · rw [setIntegral_indicator measurableSet_Iio,Set.Ioi_inter_Iio,←integral_Ioc_eq_integral_Ioo,←intervalIntegral.integral_of_le zero_le_one,integral_pow,
      ←intervalIntegral.integral_add_adjacent_intervals (a:=-π) (b:=0) (by iint) (by iint),
      intervalIntegral.integral_congr (a:=-π) (g:=fun _ => 0),intervalIntegral.integral_congr (b:=π) (g:=fun t => -((g∘cos) t* -sin t)),
      intervalIntegral.integral_neg,intervalIntegral.integral_comp_mul_deriv (fun t _ => hasDerivAt_cos t) (by fun_prop) hg,intervalIntegral.integral_symm 1 (-1)]
    --> ⊢ (1 ^ (2 + 1) - 0 ^ (2 + 1)) / (↑2 + 1) * ((∫ (x : ℝ) in -π..0, 0) + -∫ (x : ℝ) in cos 0..cos π, g x) * (2 * π) = 2 * π / 3 * -∫ (x : ℝ) in 1..-1, g x
    · simp; /-> ⊢ ((2 + 1)⁻¹ * ∫ (x : ℝ) in 1..-1, g x) * (2 * π) = 2 * π / 3 * ∫ (x : ℝ) in 1..-1, g x -/ ring
    --> ⊢ Set.EqOn (fun x => max (sin x) 0 * g (cos x)) (fun t => -((g ∘ cos) t * -sin t)) (Set.uIcc 0 π)
    · intro t ht; rw [Set.uIcc_of_le pi_pos.le] at ht; /-> t : ℝ;  ht : t ∈ Icc 0 π  ⊢ (fun x => max (sin x) 0 * g (cos x)) t = (fun t => -((g ∘ cos) t * -sin t)) t -/ simp [sin_nonneg_of_mem_Icc ht,mul_comm]
    --> ⊢ Set.EqOn (fun x => max (sin x) 0 * g (cos x)) (fun x => 0) (Set.uIcc (-π) 0)
    · intro t ht; rw [Set.uIcc_of_le (by linarith [pi_pos])] at ht; /-> t : ℝ;  ht : t ∈ Icc (-π) 0  ⊢ (fun x => max (sin x) 0 * g (cos x)) t = (fun x => 0) t -/ simp [sin_nonpos_of_nonpos_of_neg_pi_le ht.2 ht.1]
  --> ⊢ ∀ r > 0, ∀ (t : ℝ), r • H (↑r * cis t) = (Set.Iio 1).indicator (fun r => r ^ 2) r * (max (sin t) 0 * g (cos t))
  · intro r hr t
    --> r : ℝ;  hr : r > 0;  t : ℝ
    have : max (r*sin t) 0=r*max (sin t) 0 := by rw [mul_max_of_nonneg _ _ hr.le,mul_zero]
    simp [H,Set.indicator,abs_of_pos hr,cis,hr.ne',this]; /-> ⊢ (if r < 1 then r * (r * max (sin t) 0 * g (cos t)) else 0) = if r < 1 then r ^ 2 * (max (sin t) 0 * g (cos t)) else 0 -/ split_ifs <;> ring
def Av (g:ℝ→ℝ) (d:ℝ) : ℝ := ∫ u in (-1:ℝ)..1, g (u*d)
lemma arch : ∃ (ν:Measure Space) (n:Space→Space), ∀ g:ℝ→ℝ, Continuous g → ∀ d:Space, Integrable (fun y => g (inner ℝ (n y) d)) ν ∧ ∫ y, g (inner ℝ (n y) d) ∂ν = Av g ‖d‖ := by
  obtain ⟨C,hC,h⟩ := arch0
  --> C : ℝ;  hC : C > 0
  --> h : ∀ (g : ℝ → ℝ), Continuous g → ∫ (y : Space) in Metric.ball 0 1, g (y.ofLp 2 / ‖y‖) = C * ∫ (u : ℝ) in -1..1, g u
  refine ⟨ENNReal.ofReal C⁻¹ • volume.restrict (Metric.ball 0 1),fun y => ‖y‖⁻¹•y,fun g hg d => ⟨?_,?_⟩⟩
  --> g : ℝ → ℝ;  hg : Continuous g;  d : Space
  --> ⊢ Integrable (fun y => g (inner ℝ ((fun y => ‖y‖⁻¹ • y) y) d)) (ENNReal.ofReal C⁻¹ • volume.restrict (Metric.ball 0 1))
  · obtain ⟨B,hB⟩ := (isCompact_closedBall (0:Space) 1).exists_bound_of_continuousOn (f:=fun y => g (inner ℝ y d)) (by fun_prop)
    --> B : ℝ;  hB : ∀ x ∈ Metric.closedBall 0 1, ‖g (inner ℝ x d)‖ ≤ B
    refine Integrable.smul_measure (Measure.integrableOn_of_bounded (M:=B) measure_ball_lt_top.ne (Measurable.aestronglyMeasurable (by fun_prop)) (.of_forall fun y => hB _ ?_)) (by simp)
    --> y : Space  ⊢ ‖y‖⁻¹ • y ∈ Metric.closedBall 0 1
    simp [norm_smul,inv_mul_le_one]
  --> g : ℝ → ℝ;  hg : Continuous g;  d : Space
  --> ⊢ ∫ (y : Space), g (inner ℝ ((fun y => ‖y‖⁻¹ • y) y) d) ∂ENNReal.ofReal C⁻¹ • volume.restrict (Metric.ball 0 1) = Av g ‖d‖
  obtain ⟨R,hR⟩ : ∃ R:Space≃ₗᵢ[ℝ]Space, R (‖d‖•ev 2)=d := ⟨_,Submodule.reflection_sub (by simp [ev,norm_smul])⟩
  have e y : inner ℝ (R y) d = y 2*‖d‖ := by
    conv_lhs => rw [←hR,R.inner_map_map]
    --> ⊢ inner ℝ y (‖d‖ • ev 2) = y.ofLp 2 * ‖d‖
    simp [inner_smul_right,ev,EuclideanSpace.inner_single_right,mul_comm]
  rw [integral_smul_measure,ENNReal.toReal_ofReal (by positivity),smul_eq_mul,inv_mul_eq_iff_eq_mul₀ hC.ne',Av,←h (fun u => g (u*‖d‖)) (by fun_prop),
    ←R.measurePreserving.setIntegral_preimage_emb R.toHomeomorph.measurableEmbedding]
  --> ⊢ ∫ (x : Space) in ⇑R ⁻¹' Metric.ball 0 1, g (inner ℝ ((fun y => ‖y‖⁻¹ • y) (R x)) d) ∂volume = ∫ (y : Space) in Metric.ball 0 1, g (y.ofLp 2 / ‖y‖ * ‖d‖)
  simp [inner_smul_left,e,div_eq_inv_mul,mul_assoc]
structure Pf (p:ℝ→ℝ) : Prop where
  c : Continuous p
  i : Integrable p
  b : ∃ C, ∀ x, ‖p x‖≤C
def Cor (p q:ℝ→ℝ) (s:ℝ) : ℝ := ∫ t, p t*q (t+s)
section
variable {p q:ℝ→ℝ}
lemma cor_HI (h:Pf p) (k:Pf q) (s) : HI (fun t => p t*q (t+s)) (Cor p q s) :=
  .of (h.i.mul_bdd (k.i.comp_add_right s).1 (.of_forall fun _ => k.b.choose_spec _))
lemma cor_c (h:Pf p) (k:Pf q) : Continuous (Cor p q) := by
  obtain ⟨C,b⟩ := k.b; have := k.c
  --> C : ℝ;  b : ∀ (x : ℝ), ‖q x‖ ≤ C;  this : Continuous q
  exact continuous_of_dominated (bound:=fun t => ‖p t‖*C) (fun s => (cor_HI h k s).1.1) (fun s => .of_forall fun t => by rw [norm_mul]; gcongr; apply b) (h.i.norm.mul_const C) (.of_forall fun t => by fun_prop)
def Ke (p q:ℝ→ℝ) := Av (Cor p q)
lemma Ke_c (h:Pf p) (k:Pf q) : Continuous (Ke p q) := by have := cor_c h k; unfold Ke Av; /-> this : Continuous (Cor p q)  ⊢ Continuous fun d => ∫ (u : ℝ) in -1..1, Cor p q (u * d) -/ fun_prop
lemma Av_eq (g) {d:ℝ} (h:d≠0) : Av g d = (∫ s in -d..d, g s)/d := by simp [Av,intervalIntegral.integral_comp_mul_right _ h,div_eq_inv_mul]
lemma Ke_symm (p q d) : Ke p q d=Ke q p d := by
  have this s : Cor p q s=Cor q p (-s) := by
    unfold Cor; rw [←integral_add_right_eq_self _ (-s)]; /-> ⊢ ∫ (x : ℝ), p (x + -s) * q (x + -s + s) ∂volume = ∫ (t : ℝ), q t * p (t + -s) -/ simp [mul_comm]
  simpa [Ke,Av,this] using intervalIntegral.integral_comp_neg (a:=-1) (b:=1) (fun u => Cor q p (u*d))
lemma Ke_eq (h:Pf p) (k:Pf q) {d:ℝ} (hd:0<d) : HI (fun t => p t*∫ s in -d..d, q (t+s)) (Ke p q d*d) := by
  have i : Integrable (fun x:ℝ×ℝ => p x.2*q (x.2+x.1)) ((volume.restrict (Ioc (-d) d)).prod volume) :=
    (h.i.comp_snd _).mul_bdd (by have := k.c; exact Continuous.aestronglyMeasurable (by fun_prop)) (.of_forall fun _ => k.b.choose_spec _)
  rw [Ke,Av_eq _ hd.ne',div_mul_cancel₀ _ hd.ne']
  --> ⊢ HI (fun t => p t * ∫ (s : ℝ) in -d..d, q (t + s)) (∫ (s : ℝ) in -d..d, Cor p q s)
  simp only [intervalIntegral.integral_of_le (show -d≤d by linarith),←integral_const_mul]
  --> ⊢ HI (fun t => ∫ (a : ℝ) in Ioc (-d) d, p t * q (t + a) ∂volume) (∫ (s : ℝ) in Ioc (-d) d, Cor p q s ∂volume)
  exact ⟨i.integral_prod_right,(integral_integral_swap i).symm⟩
def Ch (p:ℝ→ℝ) := Pf p ∧ (∀ t, 0≤p t) ∧ ∫ t, p t ≤ 1
lemma Ke_le (h:Ch p) (k:Ch q) {d:ℝ} (hd:0<d) : Ke p q d≤1/d := by
  rw [le_div_iff₀ hd]
  --> ⊢ Ke p q d * d ≤ 1
  refine ((Ke_eq h.1 k.1 hd).le (.of h.1.i) fun t => mul_le_of_le_one_right (h.2.1 t) ?_).trans h.2.2
  --> t : ℝ  ⊢ ∫ (s : ℝ) in -d..d, q (t + s) ≤ 1
  rw [intervalIntegral.integral_comp_add_left,intervalIntegral.integral_of_le (by linarith)]
  --> ⊢ ∫ (x : ℝ) in Ioc (t + -d) (t + d), q x ∂volume ≤ 1
  exact (setIntegral_le_integral k.1.i (.of_forall k.2.1)).trans k.2.2
lemma Ke_pd {ι:Type} (s:Finset ι) (p:ι→ℝ→ℝ) (c:ι→ℝ) (x:ι→Space) (h:∀ i∈s, Pf (p i)) : 0≤∑ i∈s, ∑ j∈s, c i*c j*Ke (p i) (p j) ‖x i-x j‖ := by
  obtain ⟨ν,n,k⟩ := arch
  --> ν : Measure Space;  n : Space → Space
  --> k : ∀ (g : ℝ → ℝ), Continuous g → ∀ (d : Space), Integrable (fun y => g (inner ℝ (n y) d)) ν ∧ ∫ (y : Space), g (inner ℝ (n y) d) ∂ν = Av g ‖d‖
  refine @HI.nn Space ⟨ν⟩ _ _ (@HI.sum Space ℝ ⟨ν⟩ _ _ s _ _ fun i hi => @HI.sum Space ℝ ⟨ν⟩ _ _ s _ _ fun j hj => @HI.mul Space ℝ ⟨ν⟩ _ _ _ (k _ (cor_c (h i hi) (h j hj)) (x i-x j)) (c i*c j)) fun y => ?_
  --> y : Space  ⊢ 0 ≤ ∑ i ∈ s, ∑ i_1 ∈ s, c i * c i_1 * Cor (p i) (p i_1) (inner ℝ (n y) (x i - x i_1))
  refine (HI.sum s fun i hi => HI.sum s fun j hj => ((cor_HI (h i hi) (h j hj) _).sh (inner ℝ (n y) (x i))).mul (c i*c j)).nn fun t => ?_
  --> t : ℝ
  --> ⊢ 0 ≤ ∑ i ∈ s, ∑ i_1 ∈ s, c i * c i_1 * (p i (t - inner ℝ (n y) (x i)) * p i_1 (t - inner ℝ (n y) (x i) + inner ℝ (n y) (x i - x i_1)))
  refine (mul_self_nonneg (∑ i∈s, c i*p i (t-inner ℝ (n y) (x i)))).trans_eq ?_
  --> ⊢ (∑ i ∈ s, c i * p i (t - inner ℝ (n y) (x i))) * ∑ i ∈ s, c i * p i (t - inner ℝ (n y) (x i)) = …
  rw [Finset.sum_mul_sum]; scg i hi; scg j hj; rw [inner_sub_right,sub_add_sub_cancel]; /-> i : ι;  hi : i ∈ s;  j : ι;  hj : j ∈ s  ⊢ c i * p i (t - inner ℝ (n y) (x i)) * (c j * p j (t - inner ℝ (n y) (x j))) = c i * c j * (p i (t - inner ℝ (n y) (x i)) * p j (t - inner ℝ (n y) (x j))) -/ ring
end
def ga (s t:ℝ) : ℝ := exp (-(t/s)^2)/(√π*s)
lemma ga_eq (s t) : ga s t = 1/(√π*s)*exp (-(1/s^2)*t^2) := by unfold ga; /-> ⊢ rexp (-(t / s) ^ 2) / (√π * s) = 1 / (√π * s) * rexp (-(1 / s ^ 2) * t ^ 2) -/ ring_nf
lemma ga_pf {s} (h:0<s) : Pf (ga s) := ⟨by unfold ga; fun_prop,(((g0 (by positivity)).mul _).cg (ga_eq s) rfl).1,1/(√π*s),fun x => by
  --> ⊢ ‖ga s x‖ ≤ 1 / (√π * s)
  unfold ga; rw [norm_of_nonneg (by positivity)]; gcongr; /-> ⊢ rexp (-(x / s) ^ 2) ≤ 1 -/ simp [sq_nonneg]⟩
lemma Ke_gg {s t} (h:0<s) (k:0<t) (d) : Ke (ga s) (ga t) d = Kg √(s^2+t^2) d := by
  have : Cor (ga s) (ga t) = ga √(s^2+t^2) := by
    ext x
    --> x : ℝ  ⊢ Cor (ga s) (ga t) x = ga (√(s ^ 2 + t ^ 2)) x
    refine (((g1 (A:=1/s^2) (t:=1/t^2) (by positivity) (by positivity) 0 (-x)).mul (1/(√π*s)*(1/(√π*t)))).cg (fun y => ?_) ?_).2
    --> y : ℝ
    --> ⊢ ga s y * ga t (y + x) = 1 / (√π * s) * (1 / (√π * t)) * (rexp (-(1 / s ^ 2) * (y - 0) ^ 2) * rexp (-(1 / t ^ 2) * (y - -x) ^ 2))
    · simp only [ga_eq]; /-> ⊢ 1 / (√π * s) * rexp (-(1 / s ^ 2) * y ^ 2) * (1 / (√π * t) * rexp (-(1 / t ^ 2) * (y + x) ^ 2)) = … -/ ring_nf
    --> ⊢ ga (√(s ^ 2 + t ^ 2)) x = 1 / (√π * s) * (1 / (√π * t)) * z1 (1 / s ^ 2) (1 / t ^ 2) (0 - -x)
    have a : π/(1/s^2+1/t^2) = π*(s*t)^2/(s^2+t^2) := by field_simp; /-> ⊢ s ^ 2 + t ^ 2 = t ^ 2 + s ^ 2 -/ ring
    have b : 1/s^2*(1/t^2)/(1/s^2+1/t^2) = 1/(s^2+t^2) := by field_simp; ring
    rw [ga_eq,z1,a,b,sq_sqrt (by positivity),sqrt_div (by positivity),sqrt_mul pi_pos.le,sqrt_sq (by positivity),zero_sub,neg_neg]; /-> ⊢ 1 / (√π * √(s ^ 2 + t ^ 2)) * rexp (-(1 / (s ^ 2 + t ^ 2)) * x ^ 2) = 1 / (√π * s) * (1 / (√π * t)) * (√π * (s * t) / √(s ^ 2 + t ^ 2) * rexp (-(1 / (s ^ 2 + t ^ 2)) * x ^ 2)) -/ field_simp
  rw [Ke,this]; generalize √(s^2+t^2)=S
  --> S : ℝ  ⊢ Av (ga S) d = Kg S d
  have e := intervalIntegral.integral_comp_neg (a:=0) (b:=1) (fun u => ga S (u*d))
  --> e : ∫ (x : ℝ) in 0..1, ga S (-x * d) = ∫ (x : ℝ) in -1..-0, ga S (x * d)
  rw [neg_zero] at e
  --> e : ∫ (x : ℝ) in 0..1, ga S (-x * d) = ∫ (x : ℝ) in -1..0, ga S (x * d)
  rw [Av,←intervalIntegral.integral_add_adjacent_intervals (b:=0) (by unfold ga; iint) (by unfold ga; iint),←e,←intervalIntegral.integral_add (by unfold ga; iint) (by unfold ga; iint),Kg,boys,←intervalIntegral.integral_const_mul]
  --> ⊢ ∫ (x : ℝ) in 0..1, ga S (-x * d) + ga S (x * d) = ∫ (x : ℝ) in 0..1, 2 / (sp * S) * (x ^ (2 * 0) * rexp (-(d / S) ^ 2 * x ^ 2))
  congr 1; ext u; unfold ga sp; /-> u : ℝ  ⊢ rexp (-(-u * d / S) ^ 2) / (√π * S) + rexp (-(u * d / S) ^ 2) / (√π * S) = 2 / (√π * S) * (u ^ (2 * 0) * rexp (-(d / S) ^ 2 * u ^ 2)) -/ ring_nf
def ba (R t:ℝ) : ℝ := 3/(4*R^3)*max (R^2-t^2) 0
lemma ba_0 {R t:ℝ} (h:0<R) (k:t∉Ioc (-R) R) : ba R t=0 := by
  rw [ba,max_eq_right,mul_zero]; by_contra! c; /-> c : 0 < R ^ 2 - t ^ 2  ⊢ False -/ exact k ⟨by nlinarith,by nlinarith⟩
lemma ba_int {R} (h:0<R) (f:ℝ→ℝ) : ∫ t, ba R t*f t = ∫ t in -R..R, ba R t*f t := by
  rw [intervalIntegral.integral_of_le (by linarith),setIntegral_eq_integral_of_forall_compl_eq_zero]; intro t k; /-> t : ℝ;  k : t ∉ Ioc (-R) R  ⊢ ba R t * f t = 0 -/ simp [ba_0 h k]
lemma ba_ftc {R} (h:0<R) {f G g:ℝ→ℝ} (c:Continuous f) (d:∀ t, HasDerivAt G (g t) t) (e:∀ t, 0≤R^2-t^2 → g t=(R^2-t^2)*f t) : ∫ t, ba R t*f t = 3/(4*R^3)*(G R-G (-R)) := by
  rw [ba_int h,mul_sub]
  --> ⊢ ∫ (t : ℝ) in -R..R, ba R t * f t = 3 / (4 * R ^ 3) * G R - 3 / (4 * R ^ 3) * G (-R)
  refine intervalIntegral.integral_eq_sub_of_hasDerivAt (f:=fun t => 3/(4*R^3)*G t) (fun t ht => ((d t).const_mul _).congr_deriv ?_) (by unfold ba; /-> ⊢ IntervalIntegrable (fun t => 3 / (4 * R ^ 3) * max (R ^ 2 - t ^ 2) 0 * f t) volume (-R) R -/ iint)
  --> t : ℝ;  ht : t ∈ Set.uIcc (-R) R  ⊢ 3 / (4 * R ^ 3) * g t = ba R t * f t
  rw [Set.uIcc_of_le (by linarith)] at ht
  --> ht : t ∈ Icc (-R) R
  have : 0≤R^2-t^2 := by nlinarith [ht.1,ht.2]
  rw [e t this,ba,max_eq_left this]; /-> ⊢ 3 / (4 * R ^ 3) * ((R ^ 2 - t ^ 2) * f t) = 3 / (4 * R ^ 3) * (R ^ 2 - t ^ 2) * f t -/ ring
lemma ba_ch {R} (h:0<R) : Ch (ba R) := by
  have c : Continuous (ba R) := by unfold ba; /-> ⊢ Continuous fun t => 3 / (4 * R ^ 3) * max (R ^ 2 - t ^ 2) 0 -/ fun_prop
  have s : HasCompactSupport (ba R) := .intro (isCompact_Icc (a:=-R) (b:=R)) fun t k => ba_0 h fun q => k ⟨q.1.le,q.2⟩
  refine ⟨⟨c,c.integrable_of_hasCompactSupport s,s.exists_bound_of_continuous c⟩,fun t => by unfold ba; positivity,?_⟩
  --> ⊢ ∫ (t : ℝ), ba R t ≤ 1
  have := ba_ftc h (f:=fun _ => 1) (by fun_prop) (fun t => ((hid t).const_mul (R^2)).fun_sub (((hid t).fun_pow 3).div_const 3)) (by simp)
  --> this : ∫ (t : ℝ), ba R t * 1 = 3 / (4 * R ^ 3) * (R ^ 2 * R - R ^ 3 / 3 - (R ^ 2 * -R - (-R) ^ 3 / 3))
  simp only [mul_one] at this; rw [this]; apply le_of_eq; field_simp; /-> this : ∫ (t : ℝ), ba R t = 3 / (4 * R ^ 3) * (R ^ 2 * R - R ^ 3 / 3 - (R ^ 2 * -R - (-R) ^ 3 / 3))  ⊢ 3 - 1 - (-3 - -1) = 4 -/ ring
lemma Ke_bb {R} (h:0<R) : Ke (ba R) (ba R) 0/2 = 3/(5*R) := by
  have := ba_ftc h (ba_ch h).1.c (fun t => ((((hid t).const_mul (R^4)).fun_sub (((hid t).fun_pow 3).const_mul (2/3*R^2))).fun_add (((hid t).fun_pow 5).div_const 5)).const_mul (3/(4*R^3))) (fun t ht => by rw [ba,max_eq_left ht]; simp; /-> t : ℝ;  ht : 0 ≤ R ^ 2 - t ^ 2  ⊢ 3 / (4 * R ^ 3) * (R ^ 4 - 2 / 3 * R ^ 2 * (3 * t ^ 2) + t ^ 4) = (R ^ 2 - t ^ 2) * (3 / (4 * R ^ 3) * (R ^ 2 - t ^ 2)) -/ ring)
  --> this : ∫ (t : ℝ), ba R t * ba R t = 3 / (4 * R ^ 3) * (3 / (4 * R ^ 3) * (R ^ 4 * R - 2 / 3 * R ^ 2 * R ^ 3 + R ^ 5 / 5) - 3 / (4 * R ^ 3) * (R ^ 4 * -R - 2 / 3 * R ^ 2 * (-R) ^ 3 + (-R) ^ 5 / 5))
  simp [Ke,Av,Cor,this]; field_simp; /-> ⊢ (1 + 1) * ((3 - 2) * 5 + 3 - (5 * (-3 - -2) + -3)) = 4 ^ 2 * 2 -/ ring
lemma herf (x) : HasDerivAt Numerics.erf (2/√π*exp (-x^2)) x := …  -- left out, as it's much like another proof
@[fun_prop] lemma erf_c : Continuous Numerics.erf := continuous_iff_continuousAt.2 fun x => (herf x).continuousAt
lemma erf_n (x) : Numerics.erf (-x) = -Numerics.erf x := by
  have := intervalIntegral.integral_comp_neg (a:=x) (b:=0) (fun t => exp (-t^2))
  simp only [neg_zero,neg_sq] at this
  rw [Numerics.erf,Numerics.erf,←this,intervalIntegral.integral_symm]; ring
lemma hFF (R d y:ℝ) {s} (h:0<s) : HasDerivAt (FF R s d) ((R^2-(y-d)^2)*Numerics.erf (y/s)) y := by
  have i := hid y
  --> i : HasDerivAt (fun x => x) 1 y
  have q := i.fun_mul i
  --> q : HasDerivAt (fun i => i * i) (1 * y + y * 1) y
  refine ((((herf _).comp y (i.div_const s)).fun_mul (((i.const_mul (R*R-d*d)).fun_add ((q.sub_const (s*s/2)).const_mul d)).fun_sub ((q.fun_mul i).div_const 3))).fun_add ((((i.div_const s).fun_pow 2).fun_neg.exp.const_mul (s/sp)).fun_mul (((i.const_mul d).const_add (R*R-d*d)).fun_sub ((q.add_const (s*s)).div_const 3)))).congr_deriv ?_
  simp [sp]; field_simp; /-> ⊢ rexp (-(y ^ 2 / s ^ 2)) * ((2 * y * (R ^ 2 - d ^ 2) + d * (2 * y ^ 2 - s ^ 2)) * 3 - 2 * y ^ 3) + √π * s * erf (y / s) * (3 * (R ^ 2 - d ^ 2 + y * d * (1 + 1)) - y ^ 2 * (1 + 1 + 1)) + rexp (-(y ^ 2 / s ^ 2)) * (-(2 * y * (3 * (R ^ 2 - d ^ 2 + y * d) - (y ^ 2 + s ^ 2))) + s ^ 2 * (d * 3 - y * (1 + 1))) = √π * s * 3 * erf (y / s) * (R ^ 2 - (y - d) ^ 2) -/ ring
lemma Ke_bg {R s d} (h:0<R) (k:0<s) (hd:0<d) : Ke (ba R) (ga s) d = Kb R s d := by
  rw [Kb,eq_div_iff hd.ne',←(Ke_eq (ba_ch h).1 (ga_pf k) hd).2]
  --> ⊢ ∫ (x : ℝ), (fun t => ba R t * ∫ (s_1 : ℝ) in -d..d, ga s (t + s_1)) x = 3 / (4 * R ^ 3) * (FF R s d (d + R) - FF R s d (d - R))
  have e t : ∫ u in -d..d, ga s (t+u) = (Numerics.erf ((d+t)/s)+Numerics.erf ((d-t)/s))/2 := by
    rw [intervalIntegral.integral_comp_add_left,ftc (f:=fun y => Numerics.erf (y/s)/2) (fun y => (((herf _).comp y ((hid y).div_const s)).div_const 2).congr_deriv (by unfold ga; ring)) (ga_pf k).c,
      show (t+ -d)/s= -((d-t)/s) by ring,erf_n]; /-> ⊢ erf ((t + d) / s) / 2 - -erf ((d - t) / s) / 2 = (erf ((d + t) / s) + erf ((d - t) / s)) / 2 -/ ring_nf
  simp only [e]
  --> ⊢ ∫ (x : ℝ), ba R x * ((erf ((d + x) / s) + erf ((d - x) / s)) / 2) = …
  rw [ba_ftc h (by fun_prop) (fun t => (((hFF R d _ k).comp t ((hid t).const_add d)).fun_sub ((hFF R d _ k).comp t ((hid t).const_sub d))).div_const 2) (fun t _ => by ring)]
  --> ⊢ 3 / (4 * R ^ 3) * (((FF R s d ∘ fun x => d + x) R - (FF R s d ∘ fun x => d - x) R) / 2 - ((FF R s d ∘ fun x => d + x) (-R) - (FF R s d ∘ fun x => d - x) (-R)) / 2) = …
  simp only [Function.comp]; /-> ⊢ 3 / (4 * R ^ 3) * (… / 2 - (FF R s d (d + -R) - FF R s d (d - -R)) / 2) = 3 / (4 * R ^ 3) * (FF R s d (d + R) - FF R s d (d - R)) -/ ring_nf
def SC (f:ℝ→ℝ) (M:ℝ) := ∀ x y, ∀ t∈Icc (0:ℝ) 1, Li t (f x) (f y)-f (Li t x y) ≤ M/8*(y-x)^2
lemma sc_of {f f1 f2:ℝ→ℝ} {M} (h0:0≤M) (a:∀ x, HasDerivAt f (f1 x) x) (b:∀ x, HasDerivAt f1 (f2 x) x) (c:∀ x, f2 x≤M) : SC f M := by
  have d x : HasDerivAt (fun x => M/2*x^2-f x) (M*x-f1 x) x := ((((hid x).fun_pow 2).const_mul _).fun_sub (a x)).congr_deriv (by simp; /-> x : ℝ  ⊢ M / 2 * (2 * x) = M * x -/ ring)
  have := convexOn_of_hasDerivWithinAt2_nonneg convex_univ (fun x _ => (d x).continuousAt.continuousWithinAt) (fun x _ => (d x).hasDerivWithinAt) (fun x _ => (((hid x).const_mul M).fun_sub (b x)).hasDerivWithinAt) (fun x _ => by linarith [c x])
  --> this : ConvexOn ℝ Set.univ fun x => M / 2 * x ^ 2 - f x
  intro x y t ht
  --> x y t : ℝ;  ht : t ∈ Icc 0 1  ⊢ Li t (f x) (f y) - f (Li t x y) ≤ M / 8 * (y - x) ^ 2
  have := this.2 (Set.mem_univ x) (Set.mem_univ y) (sub_nonneg.2 ht.2) ht.1 (by ring)
  --> this : (fun x => M / 2 * x ^ 2 - f x) ((1 - t) • x + t • y) ≤ (1 - t) • (fun x => M / 2 * x ^ 2 - f x) x + t • (fun x => M / 2 * x ^ 2 - f x) y
  simp only [smul_eq_mul,Li] at *
  --> this : M / 2 * ((1 - t) * x + t * y) ^ 2 - f ((1 - t) * x + t * y) ≤ (1 - t) * (M / 2 * x ^ 2 - f x) + t * (M / 2 * y ^ 2 - f y)
  --> ⊢ (1 - t) * f x + t * f y - f ((1 - t) * x + t * y) ≤ M / 8 * (y - x) ^ 2
  linarith [show 0≤M*((t-1/2)*(y-x))^2 by positivity]
lemma sc_ga {s} (h:0<s) (c:ℝ) : SC (fun x => c*ga s x) (|c| *(2/(sp*s^3))) := by
  simp only [ga_eq,sp]
  --> ⊢ SC (fun x => c * (1 / (√π * s) * rexp (-(1 / s ^ 2) * x ^ 2))) (|c| * (2 / (√π * s ^ 3)))
  refine sc_of (by positivity) (fun x => ((hga _ x).const_mul _).const_mul c) (fun x => ((((hid x).const_mul _).fun_mul (hga _ x)).const_mul _).const_mul c) fun x => ?_
  --> x : ℝ
  --> ⊢ c * (1 / (√π * s) * (-2 * (1 / s ^ 2) * 1 * rexp (-(1 / s ^ 2) * x ^ 2) + -2 * (1 / s ^ 2) * x * (-2 * (1 / s ^ 2) * x * rexp (-(1 / s ^ 2) * x ^ 2)))) ≤ |c| * (2 / (√π * s ^ 3))
  have (u:ℝ) (hu:0≤u) : |(2*u-1)*exp (-u)|≤1 := by
    rw [abs_mul,abs_exp,exp_neg,←div_eq_mul_inv,div_le_one (exp_pos _),abs_le]
    --> ⊢ -rexp u ≤ 2 * u - 1 ∧ 2 * u - 1 ≤ rexp u
    have := quadratic_le_exp_of_nonneg hu
    --> this : 1 + u + u ^ 2 / 2 ≤ rexp u
    constructor <;> nlinarith [sq_nonneg (u-1)]
  have k := (le_abs_self _).trans ((abs_mul c _).trans_le (mul_le_of_le_one_right (abs_nonneg c) (this (1/s^2*x^2) (by positivity))))
  --> k : c * ((2 * (1 / s ^ 2 * x ^ 2) - 1) * rexp (-(1 / s ^ 2 * x ^ 2))) ≤ |c|
  refine le_trans (le_of_eq ?_) (mul_le_mul_of_nonneg_right k (by positivity)); /-> ⊢ … = c * ((2 * (1 / s ^ 2 * x ^ 2) - 1) * rexp (-(1 / s ^ 2 * x ^ 2))) * (2 / (√π * s ^ 3)) -/ ring_nf
lemma sc_Ke {p s} (hp:Ch p) (h:0<s) (c:ℝ) (x y:Space) {t} (ht:t∈Icc (0:ℝ) 1) :
    Li t (c*Ke p (ga s) ‖x‖) (c*Ke p (ga s) ‖y‖)-c*Ke p (ga s) ‖(1-t)•x+t•y‖ ≤ |c| *(2/3*(2/(sp*s^3)))/8*‖y-x‖^2 := by
  have S := sc_ga h c
  --> S : SC (fun x => c * ga s x) (|c| * (2 / (sp * s ^ 3)))
  set M := |c| *(2/(sp*s^3)) with hM
  have M0 : 0≤M := by rw [hM,sp]; /-> ⊢ 0 ≤ |c| * (2 / (√π * s ^ 3)) -/ positivity
  have I u := (cor_HI hp.1 (ga_pf h) u).mul c
  --> I : ∀ (u : ℝ), HI (fun x => c * (p x * ga s (x + u))) (c * Cor p (ga s) u)
  have S2 (u v) : Li t (c*Cor p (ga s) u) (c*Cor p (ga s) v)-c*Cor p (ga s) (Li t u v) ≤ M/8*(v-u)^2 := by
    refine (((((I u).mul (1-t)).add ((I v).mul t)).sub (I _)).le ((HI.of hp.1.i).mul (M/8*(v-u)^2)) fun w => ?_).trans (mul_le_of_le_one_right (by positivity) hp.2.2)
    --> w : ℝ
    --> ⊢ (1 - t) * (c * (p w * ga s (w + u))) + t * (c * (p w * ga s (w + v))) - c * (p w * ga s (w + Li t u v)) ≤ M / 8 * (v - u) ^ 2 * p w
    have := mul_le_mul_of_nonneg_left (S (w+u) (w+v) t ht) (hp.2.1 w)
    --> this : p w * (Li t ((fun x => c * ga s x) (w + u)) ((fun x => c * ga s x) (w + v)) - (fun x => c * ga s x) (Li t (w + u) (w + v))) ≤ p w * (M / 8 * (w + v - (w + u)) ^ 2)
    rw [show Li t (w+u) (w+v)=w+Li t u v by unfold Li; ring] at this
    --> this : p w * (… - (fun x => c * ga s x) (w + Li t u v)) ≤ …
    simp only [Li] at *; /-> this : p w * ((1 - t) * (c * ga s (w + u)) + t * (c * ga s (w + v)) - c * ga s (w + ((1 - t) * u + t * v))) ≤ …  ⊢ … - c * (p w * ga s (w + ((1 - t) * u + t * v))) ≤ M / 8 * (v - u) ^ 2 * p w -/ linarith
  obtain ⟨ν,n,k⟩ := arch
  --> ν : Measure Space;  n : Space → Space
  --> k : ∀ (g : ℝ → ℝ), Continuous g → ∀ (d : Space), Integrable (fun y => g (inner ℝ (n y) d)) ν ∧ ∫ (y : Space), g (inner ℝ (n y) d) ∂ν = Av g ‖d‖
  have K := k _ (cor_c hp.1 (ga_pf h))
  --> K : ∀ (d : Space), Integrable (fun y => Cor p (ga s) (inner ℝ (n y) d)) ν ∧ ∫ (y : Space), Cor p (ga s) (inner ℝ (n y) d) ∂ν = Av (Cor p (ga s)) ‖d‖
  have Q := k (fun u => u^2) (by fun_prop) (y-x)
  --> Q : Integrable (fun y_1 => inner ℝ (n y_1) (y - x) ^ 2) ν ∧ ∫ (y_1 : Space), inner ℝ (n y_1) (y - x) ^ 2 ∂ν = Av (fun u => u ^ 2) ‖y - x‖
  have := by
    letI : MeasureSpace Space := ⟨ν⟩
    exact ((((HI.mul (K x) c).mul (1-t)).add ((HI.mul (K y) c).mul t)).sub (HI.mul (K ((1-t)•x+t•y)) c)).le (HI.mul Q (M/8)) fun w => by
      --> w : Space
      --> ⊢ (1 - t) * (c * Cor p (ga s) (inner ℝ (n w) x)) + t * (c * Cor p (ga s) (inner ℝ (n w) y)) - c * Cor p (ga s) (inner ℝ (n w) ((1 - t) • x + t • y)) ≤ M / 8 * inner ℝ (n w) (y - x) ^ 2
      simp only [inner_add_right,inner_smul_right,inner_sub_right]; /-> ⊢ … - c * Cor p (ga s) ((1 - t) * inner ℝ (n w) x + t * inner ℝ (n w) y) ≤ M / 8 * (inner ℝ (n w) y - inner ℝ (n w) x) ^ 2 -/ exact S2 _ _
  --> this : (1 - t) * (c * Av (Cor p (ga s)) ‖x‖) + t * (c * Av (Cor p (ga s)) ‖y‖) - c * Av (Cor p (ga s)) ‖(1 - t) • x + t • y‖ ≤ M / 8 * Av (fun u => u ^ 2) ‖y - x‖
  refine this.trans_eq ?_
  --> ⊢ M / 8 * Av (fun u => u ^ 2) ‖y - x‖ = |c| * (2 / 3 * (2 / (sp * s ^ 3))) / 8 * ‖y - x‖ ^ 2
  simp [Av,mul_pow,hM]; /-> ⊢ |c| * (2 / (sp * s ^ 3)) / 8 * ((1 - (-1) ^ 3) / (2 + 1) * ‖y - x‖ ^ 2) = … -/ ring
def Up (p:ℝ→ℝ) (r z:ℝ) : ℝ := ∑ k∈range ng, gc k*Ke p (ga (gs k)) √(r^2+(z-gz k)^2) - Ke p p 0/2
lemma dax (x:Space) (z) : ‖x-pt 0 z‖ = √(‖W x‖^2+(x 2-z)^2) := by rw [←sqrt_sq (norm_nonneg (x-_)),dsq]; /-> ⊢ √(‖W x - W (pt 0 z)‖ ^ 2 + (x.ofLp 2 - (pt 0 z).ofLp 2) ^ 2) = √(‖W x‖ ^ 2 + (x.ofLp 2 - z) ^ 2) -/ simp
lemma Up_sc (F:Facts) {p} (hp:Ch p) (a b c d) {t} (ht:t∈Icc (0:ℝ) 1) : Li t (Up p a c) (Up p b d) ≤ Up p (Li t a b) (Li t c d)+curv/8*((b-a)^2+(d-c)^2) := by
  have n (r z:ℝ) : ‖(!₂[r,0,z]:Space)‖=√(r^2+z^2) := by simp [EuclideanSpace.norm_eq,Fin.sum_univ_three]
  have := sum_le_sum fun k (hk:k∈range ng) => sc_Ke hp ((fct F 6).1 k (mem_range.1 hk)) (gc k) !₂[a,0,c-gz k] !₂[b,0,d-gz k] ht
  --> this : ∑ i ∈ range ng, (Li t (gc i * Ke p (ga (gs i)) ‖!₂[a, 0, c - gz i]‖) (gc i * Ke p (ga (gs i)) ‖!₂[b, 0, d - gz i]‖) - gc i * Ke p (ga (gs i)) ‖(1 - t) • !₂[a, 0, c - gz i] + t • !₂[b, 0, d - gz i]‖) ≤ ∑ i ∈ range ng, |gc i| * (2 / 3 * (2 / (sp * gs i ^ 3))) / 8 * ‖!₂[b, 0, d - gz i] - !₂[a, 0, c - gz i]‖ ^ 2
  have e (u:ℝ) : (1-t)•(!₂[a,0,c-u]:Space)+t•!₂[b,0,d-u] = !₂[Li t a b,0,Li t c d-u] := by ext i; fin_cases i <;> simp [Li]; /-> ⊢ (1 - t) * (c - u) + t * (d - u) = (1 - t) * c + t * d - u -/ ring
  have f (u:ℝ) : ‖(!₂[b,0,d-u]-!₂[a,0,c-u]:Space)‖^2=(b-a)^2+(d-c)^2 := by simp [EuclideanSpace.norm_sq_eq,Fin.sum_univ_three]
  simp only [e,f,n,Li,sum_sub_distrib,sum_add_distrib,←mul_sum,←sum_mul,←Finset.sum_div] at this
  --> this : (1 - t) * ∑ i ∈ range ng, gc i * Ke p (ga (gs i)) √(a ^ 2 + (c - gz i) ^ 2) + t * ∑ i ∈ range ng, gc i * Ke p (ga (gs i)) √(b ^ 2 + (d - gz i) ^ 2) - ∑ x ∈ range ng, gc x * Ke p (ga (gs x)) √(((1 - t) * a + t * b) ^ 2 + ((1 - t) * c + t * d - gz x) ^ 2) ≤ (∑ i ∈ range ng, …) / 8 * ((b - a) ^ 2 + (d - c) ^ 2)
  simp only [Up,Li,curv]; /-> ⊢ (1 - t) * (∑ k ∈ range ng, gc k * Ke p (ga (gs k)) √(a ^ 2 + (c - gz k) ^ 2) - Ke p p 0 / 2) + t * (∑ k ∈ range ng, gc k * Ke p (ga (gs k)) √(b ^ 2 + (d - gz k) ^ 2) - Ke p p 0 / 2) ≤ ∑ k ∈ range ng, gc k * Ke p (ga (gs k)) √(((1 - t) * a + t * b) ^ 2 + ((1 - t) * c + t * d - gz k) ^ 2) - Ke p p 0 / 2 + (∑ k ∈ range ng, |gc k| * (2 / 3 * (2 / (sp * gs k ^ 3)))) / 8 * ((b - a) ^ 2 + (d - c) ^ 2) -/ linarith
lemma Up_ba (F:Facts) {R r z} (h:0<R) (d:∀ k<ng, 0<r^2+(z-gz k)^2) : Up (ba R) r z=Ub R r z := by
  rw [Up,Ub,Ke_bb h]; congr 1; scg k hk; rw [mem_range] at hk; /-> k : ℕ;  hk : k < ng  ⊢ gc k * Ke (ba R) (ga (gs k)) √(r ^ 2 + (z - gz k) ^ 2) = gc k * Kb R (gs k) √(r ^ 2 + (z - gz k) ^ 2) -/ rw [Ke_bg h ((fct F 6).1 k hk) (sqrt_pos.2 (d k hk))]
lemma tri_sum {n} (f:Fin n→Fin n→ℝ) (h:∀ i j, f i j=f j i) : ∑ i, ∑ j, f i j = 2*∑ i, ∑ j∈Finset.Iio i, f i j+∑ i, f i i := …  -- left out, as it's much like another proof
lemma onsager (F:Facts) {n} (x:Cf n) (hx:∀ a b, b≠a → x a≠x b) (p:Fin n→ℝ→ℝ) (h:∀ i, Ch (p i)) :
    ∑ i, Up (p i) ‖W (x i)‖ (x i 2) - dself/2 ≤ ∑ i, ∑ j∈Finset.Iio i, 1/‖x i-x j‖ := by
  have G k (hk:k∈range ng) := (fct F 6).1 k (mem_range.1 hk)
  --> G : ∀ k ∈ range ng, 0 < gs k
  have := Ke_pd (Finset.univ.disjSum (range ng)) (Sum.elim p fun k => ga (gs k)) (Sum.elim (fun _ => 1) fun k => -gc k) (Sum.elim x fun k => pt 0 (gz k))
    (by rintro (i|k) hk; /-> i : Fin n;  hk : Sum.inl i ∈ Finset.univ.disjSum (range ng)  ⊢ Pf (Sum.elim p (fun k => ga (gs k)) (Sum.inl i)) -/ exacts [(h i).1,ga_pf (G k (by simpa using hk))])
  --> this : 0 ≤ ∑ i ∈ Finset.univ.disjSum (range ng), ∑ j ∈ Finset.univ.disjSum (range ng), Sum.elim (fun x => 1) (fun k => -gc k) i * Sum.elim (fun x => 1) (fun k => -gc k) j * Ke (Sum.elim p (fun k => ga (gs k)) i) (Sum.elim p (fun k => ga (gs k)) j) ‖Sum.elim x (fun k => pt 0 (gz k)) i - Sum.elim x (fun k => pt 0 (gz k)) j‖
  simp only [Finset.sum_disjSum,Sum.elim_inl,Sum.elim_inr,sum_add_distrib,one_mul,mul_one,neg_mul,mul_neg,neg_neg,Finset.sum_neg_distrib] at this
  --> this : 0 ≤ ∑ x_1, ∑ x_2, Ke (p x_1) (p x_2) ‖x x_1 - x x_2‖ + -∑ x_1 ∈ range ng, ∑ x_2, gc x_1 * Ke (ga (gs x_1)) (p x_2) ‖pt 0 (gz x_1) - x x_2‖ + -(∑ x_1, ∑ x_2 ∈ range ng, gc x_2 * Ke (p x_1) (ga (gs x_2)) ‖x x_1 - pt 0 (gz x_2)‖ + -∑ x ∈ range ng, ∑ x_1 ∈ range ng, gc x * gc x_1 * Ke (ga (gs x)) (ga (gs x_1)) ‖pt 0 (gz x) - pt 0 (gz x_1)‖)
  rw [tri_sum _ (fun i j => by rw [Ke_symm,norm_sub_rev]),Finset.sum_comm (s:=range ng) (t:=Finset.univ)] at this
  --> this : 0 ≤ 2 * ∑ i, ∑ j < i, Ke (p i) (p j) ‖x i - x j‖ + ∑ i, Ke (p i) (p i) ‖x i - x i‖ + -∑ y, ∑ x_1 ∈ range ng, gc x_1 * Ke (ga (gs x_1)) (p y) ‖pt 0 (gz x_1) - x y‖ + …
  simp only [Ke_symm (ga _) (p _),norm_sub_rev (pt _ _) (x _),dax,sub_self,norm_zero] at this
  --> this : 0 ≤ … + ∑ x, Ke (p x) (p x) 0 + -∑ x_1, ∑ x_2 ∈ range ng, gc x_2 * Ke (p x_1) (ga (gs x_2)) √(‖W (x x_1)‖ ^ 2 + ((x x_1).ofLp 2 - gz x_2) ^ 2) + -(∑ x_1, ∑ x_2 ∈ range ng, gc x_2 * Ke (p x_1) (ga (gs x_2)) √(‖W (x x_1)‖ ^ 2 + ((x x_1).ofLp 2 - gz x_2) ^ 2) + -∑ x ∈ range ng, ∑ x_1 ∈ range ng, gc x * gc x_1 * Ke (ga (gs x)) (ga (gs x_1)) √(‖W (pt 0 (gz x))‖ ^ 2 + ((pt 0 (gz x)).ofLp 2 - gz x_1) ^ 2))
  have a : ∑ i, ∑ j∈Finset.Iio i, Ke (p i) (p j) ‖x i-x j‖ ≤ ∑ i, ∑ j∈Finset.Iio i, 1/‖x i-x j‖ :=
    sum_le_sum fun i _ => sum_le_sum fun j hj => Ke_le (h i) (h j) (norm_sub_pos_iff.2 (hx i j (Finset.mem_Iio.1 hj).ne))
  have b : dself = ∑ k∈range ng, ∑ l∈range ng, gc k*gc l*Ke (ga (gs k)) (ga (gs l)) √(‖W (pt 0 (gz k))‖^2+(pt 0 (gz k) 2-gz l)^2) := by
    unfold dself; scg k hk; scg l hl; /-> k : ℕ;  hk : k ∈ range ng;  l : ℕ;  hl : l ∈ range ng  ⊢ gc k * gc l * Kg √(gs k ^ 2 + gs l ^ 2) |gz k - gz l| = … -/ simp [Ke_gg (G k hk) (G l hl),sqrt_sq_eq_abs]
  simp only [Up,sum_sub_distrib,←Finset.sum_div]; /-> ⊢ ∑ x_1, ∑ x_2 ∈ range ng, gc x_2 * Ke (p x_1) (ga (gs x_2)) √(‖W (x x_1)‖ ^ 2 + ((x x_1).ofLp 2 - gz x_2) ^ 2) - (∑ i, Ke (p i) (p i) 0) / 2 - dself / 2 ≤ ∑ i, ∑ j < i, 1 / ‖x i - x j‖ -/ linarith
lemma Uex (F:Facts) : ∀ n≤nR, ∃ U:ℝ→ℝ→ℝ, (Continuous fun p:ℝ×ℝ => U p.1 p.2) ∧ (∀ r z, ∃ p, Ch p ∧ U r z=Up p r z) ∧ (∀ r z, 0≤U r z) ∧ ∀ k<n, ∀ r z, Up (ba (Rt k)) r z≤U r z := by
  intro n; induction n with
  --> ⊢ 0 ≤ nR → ∃ U, (Continuous fun p => U p.1 p.2) ∧ … ∧ (∀ (r z : ℝ), 0 ≤ U r z) ∧ ∀ k < 0, …
  | zero => exact fun _ => ⟨fun _ _ => 0,by fun_prop,fun r z => ⟨fun _ => 0,⟨⟨by fun_prop,by simp,0,by simp⟩,by simp,by simp⟩,by simp [Up,Ke,Av,Cor]⟩,by simp,by simp⟩
  | succ n ih =>
    --> n : ℕ
    --> ih : n ≤ nR → ∃ U, (Continuous fun p => U p.1 p.2) ∧ (∀ (r z : ℝ), ∃ p, Ch p ∧ U r z = Up p r z) ∧ (∀ (r z : ℝ), 0 ≤ U r z) ∧ ∀ k < n, ∀ (r z : ℝ), Up (ba (Rt k)) r z ≤ U r z
    --> ⊢ n + 1 ≤ nR → ∃ U, (Continuous fun p => U p.1 p.2) ∧ … ∧ (∀ (r z : ℝ), 0 ≤ U r z) ∧ ∀ k < n + 1, …
    intro h; obtain ⟨U,a,b,c,d⟩ := ih (by omega)
    --> h : n + 1 ≤ nR;  U : ℝ → ℝ → ℝ;  a : Continuous fun p => U p.1 p.2
    --> b : ∀ (r z : ℝ), ∃ p, Ch p ∧ U r z = Up p r z;  c : ∀ (r z : ℝ), 0 ≤ U r z
    --> d : ∀ k < n, ∀ (r z : ℝ), Up (ba (Rt k)) r z ≤ U r z
    have B := ba_ch ((fct F 6).2.1 n h)
    --> B : Ch (ba (Rt n))
    refine ⟨fun r z => max (U r z) (Up (ba (Rt n)) r z),a.max (.sub (continuous_finset_sum _ fun k hk => ?_) continuous_const),fun r z => ?_,fun r z => le_max_of_le_left (c r z),fun k hk r z => ?_⟩
    --> k : ℕ;  hk : k ∈ range ng
    --> ⊢ Continuous fun p => gc k * Ke (ba (Rt n)) (ga (gs k)) √(p.1 ^ 2 + (p.2 - gz k) ^ 2)
    · have := Ke_c B.1 (ga_pf ((fct F 6).1 k (mem_range.1 hk))); /-> this : Continuous (Ke (ba (Rt n)) (ga (gs k))) -/ fun_prop
    --> r z : ℝ  ⊢ ∃ p, Ch p ∧ (fun r z => max (U r z) (Up (ba (Rt n)) r z)) r z = Up p r z
    · rcases max_choice (U r z) (Up (ba (Rt n)) r z) with e|e <;> simp only [e]; /-> e : max (U r z) (Up (ba (Rt n)) r z) = U r z  ⊢ ∃ p, Ch p ∧ U r z = Up p r z -/ exacts [b r z,⟨_,B,rfl⟩]
    --> k : ℕ;  hk : k < n + 1;  r z : ℝ
    --> ⊢ Up (ba (Rt k)) r z ≤ (fun r z => max (U r z) (Up (ba (Rt n)) r z)) r z
    · rcases Nat.lt_succ_iff_lt_or_eq.1 hk with e|rfl; /-> e : k < n -/ exacts [le_max_of_le_left (d k e r z),le_max_right ..]
lemma isq {a q:ℝ} (h:0<a) (k:0<q) : 6/√q-2/√q^3*a ≤ 4/√a := by
  have p := sqrt_pos.2 h; have r := sqrt_pos.2 k
  --> p : 0 < √a;  r : 0 < √q
  nth_rw 1 [←sq_sqrt h.le]; generalize √a=x at *; generalize √q=y at *
  --> x : ℝ;  p : 0 < x;  y : ℝ;  r : 0 < y  ⊢ 6 / y - 2 / y ^ 3 * x ^ 2 ≤ 4 / x
  field_simp; /-> ⊢ x * (6 * y ^ 2 - 2 * x ^ 2) ≤ y ^ 3 * 4 -/ nlinarith [show 0≤(x-y)^2*(x+2*y) by positivity]
lemma isq2 {a q:ℝ} (k:0<q) : 6/√q-2/√q^3*q = 4/√q := by
  have r := sqrt_pos.2 k; have := sq_sqrt k.le; field_simp; /-> r : 0 < √q;  this : √q ^ 2 = q  ⊢ 6 * √q ^ 2 - 2 * q = √q ^ 2 * 4 -/ linarith
def Nu (r z:ℝ) : ℝ := ∑ k∈range 9, 4/√(r^2+(z-zn k)^2)
lemma lp_sum {ι} (s:Finset ι) (t) (f g:ι→ℝ) : Li t (∑ i∈s, f i) (∑ i∈s, g i)=∑ i∈s, Li t (f i) (g i) := by simp [Li,mul_sum,sum_add_distrib]
lemma cellV (F:Facts) {p} (hp:Ch p) (r z:ℕ→ℝ) (v:ℕ→ℕ→ℝ) (T) (u:ℕ→ℝ)
    (h:∀ a<2, ∀ b<2, (∀ k<9, 0<qq (r a) (z b) T (u k) k) ∧ v a b+mu+curv*((r 1-r 0)^2+(z 1-z 0)^2)/8+∑ k∈range 9, 4/√(qq (r a) (z b) T (u k) k) ≤ Up p (r a) (z b))
    (hr:r 0<r 1) (hz:z 0<z 1) {x y} (x0:0<x) (hx:x∈Icc (r 0) (r 1)) (hy:y∈Icc (z 0) (z 1)) :
    Li (fr (r 0) (r 1) x) (Li (fr (z 0) (z 1) y) (v 0 0) (v 0 1)) (Li (fr (z 0) (z 1) y) (v 1 0) (v 1 1)) ≤ Up p x y-Nu x y-mu := by
  have hs := fr_m hr hx; have ht := fr_m hz hy; have ex := lp_fr hr x; have ey := lp_fr hz y
  --> hs : fr (r 0) (r 1) x ∈ Icc 0 1;  ht : fr (z 0) (z 1) y ∈ Icc 0 1
  --> ex : Li (fr (r 0) (r 1) x) (r 0) (r 1) = x;  ey : Li (fr (z 0) (z 1) y) (z 0) (z 1) = y
  generalize fr (r 0) (r 1) x=s at *; generalize fr (z 0) (z 1) y=t at *
  --> s : ℝ;  hs : s ∈ Icc 0 1;  ex : Li s (r 0) (r 1) = x;  t : ℝ;  ht : t ∈ Icc 0 1
  --> ey : Li t (z 0) (z 1) = y
  --> ⊢ Li s (Li t (v 0 0) (v 0 1)) (Li t (v 1 0) (v 1 1)) ≤ Up p x y - Nu x y - mu
  let B (f:ℕ→ℕ→ℝ) := Li s (Li t (f 0 0) (f 0 1)) (Li t (f 1 0) (f 1 1))
  have m {f g:ℕ→ℕ→ℝ} (h:∀ a<2, ∀ b<2, f a b≤g a b) : B f≤B g := by apply lp_le hs <;> apply lp_le ht <;> apply h <;> simp
  have A := m fun a ha b hb => (h a ha b hb).2
  --> A : (B fun a b => v a b + mu + curv * ((r 1 - r 0) ^ 2 + (z 1 - z 0) ^ 2) / 8 + ∑ k ∈ range 9, 4 / √(qq (r a) (z b) T (u k) k)) ≤ B fun a b => Up p (r a) (z b)
  have N : Nu x y ≤ B fun a b => ∑ k∈range 9, 4/√(qq (r a) (z b) T (u k) k) := by
    simp only [B,lp_sum]; refine sum_le_sum fun k hk => ?_
    --> k : ℕ;  hk : k ∈ range 9
    --> ⊢ 4 / √(x ^ 2 + (y - zn k) ^ 2) ≤ Li s (Li t (4 / √(qq (r 0) (z 0) T (u k) k)) (4 / √(qq (r 0) (z 1) T (u k) k))) (Li t (4 / √(qq (r 1) (z 0) T (u k) k)) (4 / √(qq (r 1) (z 1) T (u k) k)))
    have q : 0<x^2+(y-zn k)^2 := by positivity
    refine le_trans ?_ (m fun a ha b hb => isq ((h a ha b hb).1 k (mem_range.1 hk)) q)
    --> ⊢ 4 / √(x ^ 2 + (y - zn k) ^ 2) ≤ B fun a b => 6 / √(x ^ 2 + (y - zn k) ^ 2) - 2 / √(x ^ 2 + (y - zn k) ^ 2) ^ 3 * qq (r a) (z b) T (u k) k
    rw [←isq2 (a:=0) q]
    --> ⊢ 6 / √(x ^ 2 + (y - zn k) ^ 2) - 2 / √(x ^ 2 + (y - zn k) ^ 2) ^ 3 * (x ^ 2 + (y - zn k) ^ 2) ≤ …
    have : 0≤2/√(x^2+(y-zn k)^2)^3*((x-T)^2+(y-u k)^2) := by positivity
    generalize √(x^2+(y-zn k)^2)=w at *
    --> w : ℝ;  this : 0 ≤ 2 / w ^ 3 * ((x - T) ^ 2 + (y - u k) ^ 2)
    --> ⊢ 6 / w - 2 / w ^ 3 * (x ^ 2 + (y - zn k) ^ 2) ≤ B fun a b => 6 / w - 2 / w ^ 3 * qq (r a) (z b) T (u k) k
    subst ex ey; simp only [B,Li,qq] at this ⊢; /-> x0 : 0 < Li s (r 0) (r 1);  hx : Li s (r 0) (r 1) ∈ Icc (r 0) (r 1);  hy : Li t (z 0) (z 1) ∈ Icc (z 0) (z 1);  q : 0 < Li s (r 0) (r 1) ^ 2 + (Li t (z 0) (z 1) - zn k) ^ 2;  this : 0 ≤ 2 / w ^ 3 * (((1 - s) * r 0 + s * r 1 - T) ^ 2 + ((1 - t) * z 0 + t * z 1 - u k) ^ 2)  ⊢ (long) -/ linarith
  have C := lp_le hs (Up_sc F hp (r 0) (r 0) (z 0) (z 1) ht) (Up_sc F hp (r 1) (r 1) (z 0) (z 1) ht)
  --> C : Li s (Li t (Up p (r 0) (z 0)) (Up p (r 0) (z 1))) (Li t (Up p (r 1) (z 0)) (Up p (r 1) (z 1))) ≤ Li s (Up p (Li t (r 0) (r 0)) (Li t (z 0) (z 1)) + curv / 8 * ((r 0 - r 0) ^ 2 + (z 1 - z 0) ^ 2)) (Up p (Li t (r 1) (r 1)) (Li t (z 0) (z 1)) + curv / 8 * ((r 1 - r 1) ^ 2 + (z 1 - z 0) ^ 2))
  have D := Up_sc F hp (r 0) (r 1) y y hs
  --> D : Li s (Up p (r 0) y) (Up p (r 1) y) ≤ Up p (Li s (r 0) (r 1)) (Li s y y) + curv / 8 * ((r 1 - r 0) ^ 2 + (y - y) ^ 2)
  simp only [lp_s,ex,ey] at C D
  --> C : … ≤ Li s (Up p (r 0) y + …) (Up p (r 1) y + …)
  --> D : Li s (Up p (r 0) y) (Up p (r 1) y) ≤ Up p x y + curv / 8 * ((r 1 - r 0) ^ 2 + (y - y) ^ 2)
  simp only [B,Li] at A N C D ⊢; linarith
lemma Nu_le {r z d:ℝ} (h:0<d) (k:∀ k<9, d^2≤r^2+(z-zn k)^2) : Nu r z≤36/d := by
  refine (sum_le_sum (g:=fun _ => 4/d) fun i hi => ?_).trans_eq (by simp; /-> ⊢ 9 * (4 / d) = 36 / d -/ ring)
  --> i : ℕ;  hi : i ∈ range 9  ⊢ 4 / √(r ^ 2 + (z - zn i) ^ 2) ≤ 4 / d
  gcongr; /-> ⊢ d ≤ √(r ^ 2 + (z - zn i) ^ 2) -/ exact le_sqrt_of_sq_le (k i (mem_range.1 hi))
lemma getU (F:Facts) : ∃ U:ℝ→ℝ→ℝ, (Continuous fun p:ℝ×ℝ => U p.1 p.2) ∧
    (∀ n (x:Cf n), (∀ a b, b≠a → x a≠x b) → ∑ i, U ‖W (x i)‖ (x i 2) - dself/2 ≤ ∑ i, ∑ j∈Finset.Iio i, 1/‖x i-x j‖) ∧
    ∀ P:ℝ→ℝ→ℝ, (Continuous fun p:ℝ×ℝ => P p.1 p.2) → (∀ r>0, ∀ z, U r z-Nu r z-mu≤P r z) → Pot P := by
  obtain ⟨U,a,b,c,d⟩ := Uex F nR le_rfl
  --> U : ℝ → ℝ → ℝ;  a : Continuous fun p => U p.1 p.2;  b : ∀ (r z : ℝ), ∃ p, Ch p ∧ U r z = Up p r z
  --> c : ∀ (r z : ℝ), 0 ≤ U r z;  d : ∀ k < nR, ∀ (r z : ℝ), Up (ba (Rt k)) r z ≤ U r z
  choose p hp e using b
  --> p : ℝ → ℝ → ℝ → ℝ;  hp : ∀ (r z : ℝ), Ch (p r z);  e : ∀ (r z : ℝ), U r z = Up (p r z) r z
  obtain ⟨-,R,m⟩ := fct F 6
  --> R : ∀ k < nR, 0 < Rt k;  m : mu ≤ -3.2
  refine ⟨U,a,fun n x hx => by simp only [e]; exact onsager F x hx _ fun _ => hp _ _,fun P cP h => ⟨cP,fun r hr z => ?_,fun r hr z o => ?_,fun i hi j hj r hr z hz => ?_⟩⟩
  --> P : ℝ → ℝ → ℝ;  cP : Continuous fun p => P p.1 p.2
  --> h : ∀ r > 0, ∀ (z : ℝ), U r z - Nu r z - mu ≤ P r z;  r : ℝ;  hr : r > 0;  z : ℝ  ⊢ -36 ≤ r * P r z
  · have := Nu_le (r:=r) (z:=z) hr fun k _ => by simp [sq_nonneg]
    --> this : Nu r z ≤ 36 / r
    rw [←div_le_iff₀' hr,neg_div]; /-> ⊢ -(36 / r) ≤ P r z -/ linarith [h r hr z,c r z]
  --> P : ℝ → ℝ → ℝ;  cP : Continuous fun p => P p.1 p.2
  --> h : ∀ r > 0, ∀ (z : ℝ), U r z - Nu r z - mu ≤ P r z;  r : ℝ;  hr : r > 0;  z : ℝ
  --> o : 0.5 < r ∨ z ≤ zg 0 ∨ zg (nz + 1) < z  ⊢ 1 ≤ P r z
  · obtain ⟨o0,o1,o2,o3,o4,o5,o6⟩ := fct F 8
    --> o0 : ro 0 = 0;  o1 : 17 ≤ ro mr;  o2 : zo 0 ≤ -19.2;  o3 : 19.2 ≤ zo mz
    --> o4 : ∀ i < mr, ro i < ro (i + 1);  o5 : ∀ j < mz, zo j < zo (j + 1)
    --> o6 : ∀ j < mz + 1, ∀ k < ng, 0 < (zo j - gz k) ^ 2
    by_cases q : r≤ro mr ∧ zo 0<z ∧ z≤zo mz
    --> q : r ≤ ro mr ∧ zo 0 < z ∧ z ≤ zo mz
    · obtain ⟨i,hi,i1,i2⟩ := findc (g:=ro) (by linarith) q.1
      --> i : ℕ;  hi : i < mr;  i1 : ro i < r;  i2 : r ≤ ro (i + 1)
      obtain ⟨j,hj,j1,j2⟩ := findc q.2.1 q.2.2
      --> j : ℕ;  hj : j < mz;  j1 : zo j < z;  j2 : z ≤ zo (j + 1)
      rcases (fct F 10) i hi j hj with ⟨u,v,w⟩|⟨u,v⟩
      --> u : ro (i + 1) ≤ 0.5;  v : zg 0 ≤ zo j;  w : zo (j + 1) ≤ zg (nz + 1)
      · rcases o with o|o|o <;> linarith
      --> u : Ro i j < nR
      --> v : ∀ a < 2, ∀ b < 2, (∀ k < 9, 0 < qq (ro (i + a)) (zo (j + b)) ((ro i + ro (i + 1)) / 2) (zo j) k) ∧ 1 + mu + curv * ((ro (i + 1) - ro i) ^ 2 + (zo (j + 1) - zo j) ^ 2) / 8 + ∑ k ∈ range 9, 4 / √(qq (ro (i + a)) (zo (j + b)) ((ro i + ro (i + 1)) / 2) (zo j) k) ≤ if Ro (i + a) (j + b) = Ro i j then Uo (i + a) (j + b) else Ub (Rt (Ro i j)) (ro (i + a)) (zo (j + b))
      have := cellV F (ba_ch (R _ u)) (fun a => ro (i+a)) (fun b => zo (j+b)) (fun _ _ => 1) _ (fun _ => zo j) (fun a ha b hb => ⟨(v a ha b hb).1,(v a ha b hb).2.trans_eq (by
        --> a : ℕ;  ha : a < 2;  b : ℕ;  hb : b < 2
        --> ⊢ (if Ro (i + a) (j + b) = Ro i j then Uo (i + a) (j + b) else Ub (Rt (Ro i j)) (ro (i + a)) (zo (j + b))) = Up (ba (Rt (Ro i j))) (ro (i + a)) (zo (j + b))
        rw [Up_ba F (R _ u) fun k hk => by have := o6 (j+b) (by omega) k hk; positivity]; split_ifs with w <;> simp [Uo,w])⟩) (o4 i hi) (o5 j hj) hr ⟨i1.le,i2⟩ ⟨j1.le,j2⟩
      --> this : Li (fr (ro (i + 0)) (ro (i + 1)) r) (Li (fr (zo (j + 0)) (zo (j + 1)) z) 1 1) (Li (fr (zo (j + 0)) (zo (j + 1)) z) 1 1) ≤ Up (ba (Rt (Ro i j))) r z - Nu r z - mu
      simp only [lp_s] at this; /-> this : 1 ≤ Up (ba (Rt (Ro i j))) r z - Nu r z - mu -/ linarith [h r hr z,d _ u r z]
    --> q : ¬(r ≤ ro mr ∧ zo 0 < z ∧ z ≤ zo mz)
    · have := Nu_le (r:=r) (z:=z) (d:=17) (by norm_num) fun k hk => by
        --> k : ℕ;  hk : k < 9  ⊢ 17 ^ 2 ≤ r ^ 2 + (z - zn k) ^ 2
        have : (k:ℝ)≤8 := by norm_cast; /-> ⊢ k ≤ 8 -/ omega
        have : (0:ℝ)≤k := by positivity
        by_contra! w
        --> w : r ^ 2 + (z - zn k) ^ 2 < 17 ^ 2  ⊢ False
        have w1 := abs_lt_of_sq_lt_sq' (a:=r) (b:=17) (by linarith [sq_nonneg (z-zn k)]) (by norm_num)
        --> w1 : -17 < r ∧ r < 17
        have w2 := abs_lt_of_sq_lt_sq' (a:=z-zn k) (b:=17) (by linarith [sq_nonneg r]) (by norm_num)
        --> w2 : -17 < z - zn k ∧ z - zn k < 17
        unfold zn at w2; /-> w2 : -17 < z - 0.53 * (↑k - 4) ∧ z - 0.53 * (↑k - 4) < 17 -/ exact q ⟨by linarith,by linarith,by linarith⟩
      --> this : Nu r z ≤ 36 / 17
      linarith [h r hr z,c r z]
  --> P : ℝ → ℝ → ℝ;  cP : Continuous fun p => P p.1 p.2
  --> h : ∀ r > 0, ∀ (z : ℝ), U r z - Nu r z - mu ≤ P r z;  i : ℕ;  hi : i < nr;  j : ℕ;  hj : j < nz + 1
  --> r : ℝ;  hr : r ∈ Icc (rg i) (rg (i + 1));  z : ℝ;  hz : z ∈ Icc (zg j) (zg (j + 1))
  --> ⊢ Li (fr (rg i) (rg (i + 1)) r) (Li (fr (zg j) (zg (j + 1)) z) (Vn i j) (Vn i (j + 1))) (Li (fr (zg j) (zg (j + 1)) z) (Vn (i + 1) j) (Vn (i + 1) (j + 1))) ≤ P r z
  · obtain ⟨-,-,-,o4,o5,o6⟩ := fct F 7
    --> o4 : ∀ i < nr, rg i < rg (i + 1);  o5 : ∀ j < nz + 1, zg j < zg (j + 1);  o6 : ∀ i < nr + 1, 0 < rg i
    obtain ⟨u,v⟩ := (fct F 9) i hi j hj
    --> u : Ri i j < nR
    --> v : ∀ a < 2, ∀ b < 2, (∀ k < 9, 0 < qq (rg (i + a)) (zg (j + b)) ((rg i + rg (i + 1)) / 2) (tz j k) k) ∧ Vn (i + a) (j + b) + mu + curv * ((rg (i + 1) - rg i) ^ 2 + (zg (j + 1) - zg j) ^ 2) / 8 + ∑ k ∈ range 9, 4 / √(qq (rg (i + a)) (zg (j + b)) ((rg i + rg (i + 1)) / 2) (tz j k) k) ≤ if Ri (i + a) (j + b) = Ri i j then Un (i + a) (j + b) else Ub (Rt (Ri i j)) (rg (i + a)) (zg (j + b))
    have r0 := (o6 i (by omega)).trans_le hr.1
    --> r0 : 0 < r
    refine (cellV F (ba_ch (R _ u)) (fun a => rg (i+a)) (fun b => zg (j+b)) (fun a b => Vn (i+a) (j+b)) _ (tz j) (fun a ha b hb => ⟨(v a ha b hb).1,(v a ha b hb).2.trans_eq (by
        --> a : ℕ;  ha : a < 2;  b : ℕ;  hb : b < 2
        --> ⊢ (if Ri (i + a) (j + b) = Ri i j then Un (i + a) (j + b) else Ub (Rt (Ri i j)) (rg (i + a)) (zg (j + b))) = Up (ba (Rt (Ri i j))) (rg (i + a)) (zg (j + b))
        rw [Up_ba F (R _ u) fun k hk => by have := o6 (i+a) (by omega); positivity]; split_ifs with w <;> simp [Un,w])⟩) (o4 i hi) (o5 j hj) r0 hr hz).trans ?_
    --> ⊢ Up (ba (Rt (Ri i j))) r z - Nu r z - mu ≤ P r z
    linarith [h r r0 z,d _ u r z]
def HJ (a b:ℝ) (f:ℝ→ℝ) (v:ℝ) : Prop := Continuous f ∧ ∫ x in a..b, f x = v
section
variable {a b u v:ℝ} {f g:ℝ→ℝ}
lemma HJ.of (a b) (f:ℝ→ℝ) (h:Continuous f := by fun_prop) : HJ a b f (∫ x in a..b, f x) := ⟨h,rfl⟩
lemma HJ.cg (h:HJ a b f u) (p:∀ x, g x=f x) (q:v=u) : HJ a b g v := by rwa [funext p,q]
lemma HJ.add (h:HJ a b f u) (k:HJ a b g v) : HJ a b (fun x => f x+g x) (u+v) := …  -- left out, as it's much like another proof
lemma HJ.mul (h:HJ a b f u) (c:ℝ) : HJ a b (fun x => c*f x) (c*u) := ⟨h.1.const_mul c,by rw [intervalIntegral.integral_const_mul,h.2]⟩
lemma HJ.sum (n) {f:ℕ→ℝ→ℝ} {u:ℕ→ℝ} (h:∀ i, HJ a b (f i) (u i)) : HJ a b (fun x => ∑ i∈range n, f i x) (∑ i∈range n, u i) :=
  ⟨continuous_finset_sum _ fun i _ => (h i).1,by rw [intervalIntegral.integral_finset_sum fun i _ => (h i).1.intervalIntegrable _ _]; /-> ⊢ ∑ i ∈ range n, ∫ (x : ℝ) in a..b, f i x = ∑ i ∈ range n, u i -/ exact sum_congr rfl fun i _ => (h i).2⟩
lemma HJ.le (h:HJ a b f u) (k:HJ a b g v) (ab:a≤b) (l:∀ x∈Icc a b, f x≤g x) : u≤v := by
  rw [←h.2,←k.2]; /-> ⊢ ∫ (x : ℝ) in a..b, f x ≤ ∫ (x : ℝ) in a..b, g x -/ exact intervalIntegral.integral_mono_on ab (h.1.intervalIntegrable _ _) (k.1.intervalIntegrable _ _) l
lemma HJ.one (a b) : HJ a b (fun _ => 1) (b-a) := ⟨by fun_prop,by simp⟩
lemma HJ.frac {w X} (h:HJ a b f w) (k:HJ a b (fun x => x*f x) (X*w)) : HJ a b (fun x => fr a b x*f x) (fr a b X*w) :=
  ((k.add (h.mul (-a))).mul (1/(b-a))).cg (fun x => by unfold fr; ring) (by unfold fr; /-> ⊢ (X - a) / (b - a) * w = 1 / (b - a) * (X * w + -a * w) -/ ring)
lemma inn0 (h:a≤b) (k:∀ x∈Ioc a b, 0≤f x) : 0≤∫ x in a..b, f x := by
  rw [intervalIntegral.integral_of_le h]; /-> ⊢ 0 ≤ ∫ (x : ℝ) in Ioc a b, f x ∂volume -/ exact setIntegral_nonneg measurableSet_Ioc k
lemma adj (h:Continuous f) (a b c:ℝ) : (∫ x in a..b, f x)+∫ x in b..c, f x = ∫ x in a..c, f x :=
  intervalIntegral.integral_add_adjacent_intervals (h.intervalIntegrable _ _) (h.intervalIntegrable _ _)
lemma splitI (h:Continuous f) (a b:ℝ) (g:ℕ→ℝ) (n) : ∫ x in a..b, f x = (∫ x in a..g 0, f x)+(∑ i∈range n, ∫ x in g i..g (i+1), f x)+∫ x in g n..b, f x := by
  rw [intervalIntegral.sum_integral_adjacent_intervals fun _ _ => h.intervalIntegrable _ _,adj h,adj h]
lemma dle {d:ℝ→ℝ} (ab:a≤b) (cf:Continuous f) (cg:Continuous g) (h:∀ x∈Ioo a b, HasDerivAt f (d x) x) (k:∀ x∈Ioo a b, d x≤g x) : f b-f a≤∫ x in a..b, g x :=
  intervalIntegral.sub_le_integral_of_hasDeriv_right_of_le ab cf.continuousOn (fun x hx => (h x hx).hasDerivWithinAt) cg.integrableOn_Icc k
end
def Fl (u v m L R E:ℝ) := ∀ α β:ℝ, 2*α*(m-u)-α^2*L+2*β*(v-m)-β^2*R ≤ E
lemma cell {a b M X m p:ℝ} {u d w:ℝ→ℝ} (ab:a<b) (cu:Continuous u) (cd:Continuous d) (h:∀ x∈Ioo a b, HasDerivAt u (d x) x)
    (w0:∀ x∈Icc a b, 0≤w x) (M0:0<M) (p0:0<p) (I0:HJ a b w M) (I1:HJ a b (fun x => x*w x) (X*M)) (I2:HJ a b (fun x => w x*u x) (m*M)) :
    Fl (u a) (u b) m ((X-a)/p) ((b-X)/p) (p*∫ x in a..b, d x^2) ∧ ∫ x in a..b, w x*(u x-m)^2 ≤ M*(b-a)/4*∫ x in a..b, d x^2 := by
  have cw := I0.1
  --> cw : Continuous w
  have c2 : Continuous fun x => d x^2 := by fun_prop
  have B (x y α:ℝ) (h1:a≤x) (h2:x≤y) (h3:y≤b) : (2*α*u y-α^2*y)-(2*α*u x-α^2*x) ≤ ∫ x in x..y, d x^2 :=
    dle (f:=fun x => 2*α*u x-α^2*x) h2 (by fun_prop) c2 (fun t ht => ((h t ⟨h1.trans_lt ht.1,ht.2.trans_le h3⟩).const_mul _).fun_sub ((hid t).const_mul _)) fun t _ => by nlinarith [sq_nonneg (d t-α)]
  have A x := adj c2 a x b
  --> A : ∀ (x : ℝ), (∫ (x : ℝ) in a..x, d x ^ 2) + ∫ (x : ℝ) in x..b, d x ^ 2 = ∫ (x : ℝ) in a..b, d x ^ 2
  have O x (hx:x∈Icc a b) y (hy:y∈Icc a b) : (u y-u x)^2≤(b-a)*∫ x in a..b, d x^2 := by
    wlog l : x≤y generalizing x y
    --> this : ∀ x ∈ Icc a b, ∀ y ∈ Icc a b, x ≤ y → (u y - u x) ^ 2 ≤ (b - a) * ∫ (x : ℝ) in a..b, d x ^ 2
    --> l : ¬x ≤ y
    · linarith [this y hy x hx (le_of_not_ge l)]
    --> l : x ≤ y
    have q := sub_pos.2 ab
    --> q : 0 < b - a
    obtain ⟨α,e⟩ : ∃ α, u y=u x+α*(b-a) := ⟨(u y-u x)/(b-a),by field_simp; /-> ⊢ u y = u x + (u y - u x) -/ ring⟩
    have := (B x y α hx.1 l hy.2).trans (intervalIntegral.integral_mono_interval hx.1 l hy.2 (.of_forall fun _ => sq_nonneg _) (by iint))
    --> this : 2 * α * u y - α ^ 2 * y - (2 * α * u x - α ^ 2 * x) ≤ ∫ (x : ℝ) in a..b, d x ^ 2
    rw [e] at this ⊢
    --> this : 2 * α * (u x + α * (b - a)) - α ^ 2 * y - (2 * α * u x - α ^ 2 * x) ≤ ∫ (x : ℝ) in a..b, d x ^ 2
    --> ⊢ (u x + α * (b - a) - u x) ^ 2 ≤ (b - a) * ∫ (x : ℝ) in a..b, d x ^ 2
    have : α^2*(b-a)≤∫ x in a..b, d x^2 := by nlinarith [hx.1,hy.2,sq_nonneg α]
    nlinarith
  generalize ∫ x in a..b, d x^2 = D at *
  --> D : ℝ;  A : ∀ (x : ℝ), (∫ (x : ℝ) in a..x, d x ^ 2) + ∫ (x : ℝ) in x..b, d x ^ 2 = D
  --> O : ∀ x ∈ Icc a b, ∀ y ∈ Icc a b, (u y - u x) ^ 2 ≤ (b - a) * D
  --> ⊢ Fl (u a) (u b) m ((X - a) / p) ((b - X) / p) (p * D) ∧ … ≤ M * (b - a) / 4 * D
  constructor
  --> ⊢ Fl (u a) (u b) m ((X - a) / p) ((b - X) / p) (p * D)
  · have (α β:ℝ) : 2*α*(m-u a)-α^2*(X-a)+2*β*(u b-m)-β^2*(b-X) ≤ D := by
      have := (((I0.mul (-2*α*u a+α^2*a+2*β*u b-β^2*b)).add (I1.mul (β^2-α^2))).add (I2.mul (2*α-2*β))).le (I0.mul D) ab.le fun x hx => by
        --> x : ℝ;  hx : x ∈ Icc a b
        --> ⊢ (-2 * α * u a + α ^ 2 * a + 2 * β * u b - β ^ 2 * b) * w x + (β ^ 2 - α ^ 2) * (x * w x) + (2 * α - 2 * β) * (w x * u x) ≤ D * w x
        have := mul_le_mul_of_nonneg_left ((add_le_add (B a x α le_rfl hx.1 hx.2) (B x b β hx.1 hx.2 le_rfl)).trans_eq (A x)) (w0 x hx)
        --> this : w x * (2 * α * u x - α ^ 2 * x - (2 * α * u a - α ^ 2 * a) + (2 * β * u b - β ^ 2 * b - (2 * β * u x - β ^ 2 * x))) ≤ w x * D
        linarith
      --> this : (-2 * α * u a + α ^ 2 * a + 2 * β * u b - β ^ 2 * b) * M + (β ^ 2 - α ^ 2) * (X * M) + (2 * α - 2 * β) * (m * M) ≤ D * M
      apply le_of_mul_le_mul_left _ M0; /-> ⊢ M * (2 * α * (m - u a) - α ^ 2 * (X - a) + 2 * β * (u b - m) - β ^ 2 * (b - X)) ≤ M * D -/ linarith
    intro α β
    --> α β : ℝ
    --> ⊢ 2 * α * (m - u a) - α ^ 2 * ((X - a) / p) + 2 * β * (u b - m) - β ^ 2 * ((b - X) / p) ≤ p * D
    refine le_trans (le_of_eq ?_) (mul_le_mul_of_nonneg_left (this (α/p) (β/p)) p0.le); /-> ⊢ … = p * (2 * (α / p) * (m - u a) - (α / p) ^ 2 * (X - a) + 2 * (β / p) * (u b - m) - (β / p) ^ 2 * (b - X)) -/ field_simp
  --> ⊢ ∫ (x : ℝ) in a..b, w x * (u x - m) ^ 2 ≤ M * (b - a) / 4 * D
  obtain ⟨x,hx,k⟩ := isCompact_Icc.exists_isMinOn (Set.nonempty_Icc.2 ab.le) cu.continuousOn
  --> x : ℝ;  hx : x ∈ Icc a b;  k : IsMinOn u (Icc a b) x
  obtain ⟨y,hy,l⟩ := isCompact_Icc.exists_isMaxOn (Set.nonempty_Icc.2 ab.le) cu.continuousOn
  --> y : ℝ;  hy : y ∈ Icc a b;  l : IsMaxOn u (Icc a b) y
  have := (HJ.of a b fun x => w x*(u x-m)^2).le ((I2.mul (u x+u y-2*m)).add (I0.mul (m^2-u x*u y))) ab.le fun t ht => by
    --> t : ℝ;  ht : t ∈ Icc a b
    --> ⊢ w t * (u t - m) ^ 2 ≤ (u x + u y - 2 * m) * (w t * u t) + (m ^ 2 - u x * u y) * w t
    linarith [mul_nonneg (w0 t ht) (mul_nonneg (sub_nonneg.2 (show u x≤u t from k ht)) (sub_nonneg.2 (show u t≤u y from l ht)))]
  --> this : ∫ (x : ℝ) in a..b, w x * (u x - m) ^ 2 ≤ (u x + u y - 2 * m) * (m * M) + (m ^ 2 - u x * u y) * M
  linarith [mul_le_mul_of_nonneg_left (O x hx y hy) M0.le,mul_nonneg M0.le (sq_nonneg (u x+u y-2*m))]
lemma chain (n) (u m L R E:ℕ→ℝ) (c:ℝ) (c0:0≤c) (c1:0<1-c*L 0) (h:∀ i<n+1, Fl (u i) (u (i+1)) (m i) (L i) (R i) (E i)) :
    ∑ i∈range n, 1/(R i+L (i+1))*(m (i+1)-m i)^2 - c/(1-c*L 0)*m 0^2 ≤ ∑ i∈range (n+1), E i-c*u 0^2 := by
  suffices ∀ β, ∑ i∈range n, 1/(R i+L (i+1))*(m (i+1)-m i)^2 - c/(1-c*L 0)*m 0^2+2*β*(u (n+1)-m n)-β^2*R n ≤ ∑ i∈range (n+1), E i-c*u 0^2 by simpa using this 0
  induction n with
  | zero =>
    --> h : ∀ i < 0 + 1, Fl (u i) (u (i + 1)) (m i) (L i) (R i) (E i)
    --> ⊢ ∀ (β : ℝ), ∑ i ∈ range 0, … - c / (1 - c * L 0) * m 0 ^ 2 + 2 * β * (u (0 + 1) - m 0) - β ^ 2 * R 0 ≤ ∑ i ∈ range (0 + 1), E i - c * u 0 ^ 2
    intro β; have := h 0 (by simp) (-c*u 0) β
    --> β : ℝ
    --> this : 2 * (-c * u 0) * (m 0 - u 0) - (-c * u 0) ^ 2 * L 0 + 2 * β * (u (0 + 1) - m 0) - β ^ 2 * R 0 ≤ E 0
    have k : 0≤c*(1-c*L 0)*u 0^2-2*c*u 0*m 0+c/(1-c*L 0)*m 0^2 := by
      refine (show 0≤c/(1-c*L 0)*((1-c*L 0)*u 0-m 0)^2 by positivity).trans_eq ?_; field_simp; /-> ⊢ c * ((1 - c * L 0) * u 0 - m 0) ^ 2 = c * ((1 - c * L 0) * u 0 * ((1 - c * L 0) * u 0 - m 0 * 2) + m 0 ^ 2) -/ ring
    simp at this ⊢; /-> this : -(2 * (c * u 0) * (m 0 - u 0)) - (c * u 0) ^ 2 * L 0 + 2 * β * (u 1 - m 0) ≤ E 0 + β ^ 2 * R 0  ⊢ 2 * β * (u 1 - m 0) ≤ c / (1 - c * L 0) * m 0 ^ 2 + (E 0 - c * u 0 ^ 2 + β ^ 2 * R 0) -/ linarith
  | succ n ih =>
    --> ih : (∀ i < n + 1, Fl (u i) (u (i + 1)) (m i) (L i) (R i) (E i)) → ∀ (β : ℝ), ∑ i ∈ range n, 1 / (R i + L (i + 1)) * (m (i + 1) - m i) ^ 2 - c / (1 - c * L 0) * m 0 ^ 2 + 2 * β * (u (n + 1) - m n) - β ^ 2 * R n ≤ ∑ i ∈ range (n + 1), E i - c * u 0 ^ 2
    --> h : ∀ i < n + 1 + 1, Fl (u i) (u (i + 1)) (m i) (L i) (R i) (E i)
    --> ⊢ ∀ (β : ℝ), ∑ i ∈ range (n + 1), … - c / (1 - c * L 0) * m 0 ^ 2 + 2 * β * (u (n + 1 + 1) - m (n + 1)) - β ^ 2 * R (n + 1) ≤ ∑ i ∈ range (n + 1 + 1), E i - c * u 0 ^ 2
    intro β
    --> β : ℝ
    have a := ih (fun i hi => h i (by omega)) ((m (n+1)-m n)/(R n+L (n+1)))
    --> a : ∑ i ∈ range n, 1 / (R i + L (i + 1)) * (m (i + 1) - m i) ^ 2 - c / (1 - c * L 0) * m 0 ^ 2 + 2 * ((m (n + 1) - m n) / (R n + L (n + 1))) * (u (n + 1) - m n) - ((m (n + 1) - m n) / (R n + L (n + 1))) ^ 2 * R n ≤ ∑ i ∈ range (n + 1), E i - c * u 0 ^ 2
    have b := h (n+1) (by simp) ((m (n+1)-m n)/(R n+L (n+1))) β
    --> b : 2 * ((m (n + 1) - m n) / (R n + L (n + 1))) * (m (n + 1) - u (n + 1)) - ((m (n + 1) - m n) / (R n + L (n + 1))) ^ 2 * L (n + 1) + 2 * β * (u (n + 1 + 1) - m (n + 1)) - β ^ 2 * R (n + 1) ≤ E (n + 1)
    have e (x y:ℝ) : (x/y)^2*y=x^2/y := by by_cases y=0 <;> [simp [*]; field_simp]
    rw [Finset.sum_range_succ,Finset.sum_range_succ _ (n+1)]
    --> ⊢ ∑ x ∈ range n, 1 / (R x + L (x + 1)) * (m (x + 1) - m x) ^ 2 + 1 / (R n + L (n + 1)) * (m (n + 1) - m n) ^ 2 - c / (1 - c * L 0) * m 0 ^ 2 + 2 * β * (u (n + 1 + 1) - m (n + 1)) - β ^ 2 * R (n + 1) ≤ ∑ x ∈ range (n + 1), E x + E (n + 1) - c * u 0 ^ 2
    linear_combination a+b+e (m (n+1)-m n) (R n+L (n+1))
def Q (n:ℕ) (M:ℕ→ℕ→ℝ) (x y:ℕ→ℝ) : ℝ := ∑ i∈range n, ∑ k∈range n, x i*M i k*y k
section
variable (n:ℕ) (M N:ℕ→ℕ→ℝ) (x y d:ℕ→ℝ)
lemma Q_add : Q n (fun i k => M i k+N i k) x y=Q n M x y+Q n N x y := by simp [Q,mul_add,add_mul,sum_add_distrib]
lemma Q_sub : Q n (fun i k => M i k-N i k) x y=Q n M x y-Q n N x y := by simp [Q,mul_sub,sub_mul]
lemma Q_diag : Q n (fun i k => if i=k then d i else 0) x x=∑ i∈range n, d i*x i^2 := by unfold Q; scg i h; simp [mem_range.1 h]; ring
lemma Q_sum (s:Finset ℕ) (M:ℕ→ℕ→ℕ→ℝ) : Q n (fun i k => ∑ a∈s, M a i k) x y=∑ a∈s, Q n (M a) x y := by
  simp only [Q,mul_sum,sum_mul]; exact Finset.sum_comm_cycle
lemma Q_one (e:ℕ→ℝ) : Q n (fun i k => d i*e k) x y=(∑ i∈range n, d i*x i)*∑ i∈range n, e i*y i := by
  rw [Finset.sum_mul_sum,Q]; scg i h; scg j k; /-> i : ℕ;  h : i ∈ range n;  j : ℕ;  k : j ∈ range n  ⊢ x i * (d i * e j) * y j = d i * x i * (e j * y j) -/ ring
lemma Q_tri : Q (n+1) (fun i k => (if i=k then (if i<n then d i else 0)+(if i=0 then 0 else d (i-1)) else 0)-(if i+1=k then 2*d i else 0)) x x=∑ i∈range n, d i*(x (i+1)-x i)^2 := by
  rw [Q_sub,Q_diag]; simp only [add_mul,sum_add_distrib,Q,mul_ite,ite_mul,mul_zero,zero_mul,Finset.sum_ite_eq]
  --> ⊢ (((∑ x_1 ∈ range (n + 1), if x_1 < n then d x_1 * x x_1 ^ 2 else 0) + ∑ x_1 ∈ range (n + 1), if x_1 = 0 then 0 else d (x_1 - 1) * x x_1 ^ 2) - ∑ x_1 ∈ range (n + 1), if x_1 + 1 ∈ range (n + 1) then x x_1 * (2 * d x_1) * x (x_1 + 1) else 0) = …
  rw [Finset.sum_range_succ,Finset.sum_range_succ',Finset.sum_range_succ]
  --> ⊢ ((∑ x_1 ∈ range n, …) + if n < n then d n * x n ^ 2 else 0) + ((∑ k ∈ range n, if k + 1 = 0 then 0 else d (k + 1 - 1) * x (k + 1) ^ 2) + if 0 = 0 then 0 else d (0 - 1) * x 0 ^ 2) - ((∑ x_1 ∈ range n, …) + if n + 1 ∈ range (n + 1) then x n * (2 * d n) * x (n + 1) else 0) = …
  simp only [mem_range,lt_irrefl,if_false,if_true,add_zero,←sum_add_distrib,←sum_sub_distrib]
  --> ⊢ ∑ x_1 ∈ range n, (((if x_1 < n then d x_1 * x x_1 ^ 2 else 0) + if x_1 + 1 = 0 then 0 else d (x_1 + 1 - 1) * x (x_1 + 1) ^ 2) - if x_1 + 1 < n + 1 then x x_1 * (2 * d x_1) * x (x_1 + 1) else 0) = …
  scg i h; simp [mem_range.1 h]; /-> i : ℕ;  h : i ∈ range n  ⊢ d i * x i ^ 2 + d i * x (i + 1) ^ 2 - x i * (2 * d i) * x (i + 1) = d i * (x (i + 1) - x i) ^ 2 -/ ring
end
lemma flat (N n:ℕ) (f:ℕ→ℕ→ℝ) : ∑ p∈range (N*n), f (p/n) (p%n)=∑ i∈range N, ∑ a∈range n, f i a := by
  induction N with
  | zero => simp
  | succ N ih =>
    rw [Nat.succ_mul,Finset.sum_range_add,ih,Finset.sum_range_succ]; congr 1; scg a h; rw [mem_range] at h
    rw [mul_comm,Nat.mul_add_div (by omega),Nat.mul_add_mod,Nat.div_eq_of_lt h,Nat.mod_eq_of_lt h]; rfl
lemma psd2 {N n} {A:ℕ→ℕ→ℕ→ℕ→ℝ} (h:psd (N*n) fun p q => A (p/n) (p%n) (q/n) (q%n)) (x:ℕ→ℕ→ℝ) :
    0≤∑ i∈range N, ∑ k∈range N, Q n (fun a b => A i a k b) (x i) (x k) := by
  refine (h fun p => x (p/n) (p%n)).trans_eq ?_
  --> ⊢ ∑ i ∈ range (N * n), ∑ j ∈ range (N * n), x (i / n) (i % n) * (fun p q => A (p / n) (p % n) (q / n) (q % n)) i j * x (j / n) (j % n) = …
  rw [flat N n fun i a => ∑ q∈range (N*n), x i a*A i a (q/n) (q%n)*x (q/n) (q%n)]
  --> ⊢ ∑ i ∈ range N, ∑ a ∈ range n, ∑ q ∈ range (N * n), x i a * A i a (q / n) (q % n) * x (q / n) (q % n) = …
  scg i h; unfold Q; rw [Finset.sum_comm (s:=range N)]; scg a h; /-> i : ℕ;  h✝ : i ∈ range N;  a : ℕ;  h : a ∈ range n  ⊢ … = ∑ x_1 ∈ range N, ∑ k ∈ range n, x i a * (fun a b => A i a x_1 b) a k * x x_1 k -/ exact flat N n fun k b => x i a*A i a k b*x k b
def Rl (m:ℝ) (f a:ℝ→ℝ) := Continuous f ∧ Continuous a ∧ ∃ d:ℝ→ℝ, ∀ r, HasDerivAt f (d r) r ∧ r*d r=r*a r+(m-65*r^2)*f r
lemma hardy {m b} {f a P G g:ℝ→ℝ} (h:Rl m f a) (cP:Continuous P) (b0:0≤b) (dG:∀ r, HasDerivAt G (g r) r) (z:m=0 → G 0=0)
    (k:∀ r∈Ioo 0 b, 0≤r^2*P r+r*g r/2+G r*(m-65*r^2)-G r^2/2) : -G b*f b^2/2 ≤ ∫ r in (0:ℝ)..b, r*(a r^2/2+P r*f r^2) := by
  obtain ⟨cf,ca,d,h⟩ := h
  --> cf : Continuous f;  ca : Continuous a;  d : ℝ → ℝ
  --> h : ∀ (r : ℝ), HasDerivAt f (d r) r ∧ r * d r = r * a r + (m - 65 * r ^ 2) * f r
  have cG : Continuous G := continuous_iff_continuousAt.2 fun x => (dG x).continuousAt
  refine le_trans ?_ (dle (f:=fun r => -G r*f r^2/2) b0 (by fun_prop) (by fun_prop) (fun r _ => ((dG r).fun_neg.fun_mul ((h r).1.fun_pow 2)).div_const 2) fun r hr => ?_)
  --> ⊢ -G b * f b ^ 2 / 2 ≤ -G b * f b ^ 2 / 2 - -G 0 * f 0 ^ 2 / 2
  · have := (h 0).2; simp at this; /-> this : m = 0 ∨ f 0 = 0 -/ rcases this with e|e <;> simp [e,z]
  --> r : ℝ;  hr : r ∈ Ioo 0 b
  --> ⊢ (-g r * f r ^ 2 + -G r * (↑2 * f r ^ (2 - 1) * d r)) / 2 ≤ r * (a r ^ 2 / 2 + P r * f r ^ 2)
  apply le_of_mul_le_mul_left _ hr.1
  --> ⊢ r * ((-g r * f r ^ 2 + -G r * (↑2 * f r ^ (2 - 1) * d r)) / 2) ≤ r * (r * (a r ^ 2 / 2 + P r * f r ^ 2))
  simp only [Nat.cast_ofNat,Nat.add_one_sub_one,pow_one]
  --> ⊢ r * ((-g r * f r ^ 2 + -G r * (2 * f r * d r)) / 2) ≤ r * (r * (a r ^ 2 / 2 + P r * f r ^ 2))
  linear_combination mul_nonneg (k r hr) (sq_nonneg (f r))+sq_nonneg (r*a r+G r*f r)/2-G r*f r*(h r).2
section
variable {P:ℝ→ℝ→ℝ} {f a:ℝ→ℝ} {L:ℝ} {m:ℕ}
lemma Pot.cz (h:Pot P) (z) : Continuous fun r => P r z := h.c.comp (Continuous.prodMk_left z)
lemma Pot.low (F:Facts) (h:Pot P) {r} (hr:0<r) (z) : -7*r-0.001≤r^2*P r z := by
  obtain ⟨-,a,b,c,d,-⟩ := fct F 7
  --> a : rg 0 ≤ 1e-5;  b : rg nr = 0.5;  c : ∀ i < nr, rg i < rg (i + 1)
  --> d : ∀ j < nz + 1, zg j < zg (j + 1)
  by_cases o : 0.5<r ∨ z≤zg 0 ∨ zg (nz+1)<z
  --> o : 0.5 < r ∨ z ≤ zg 0 ∨ zg (nz + 1) < z
  · nlinarith [h.out r hr z o,sq_nonneg r]
  --> o : ¬(0.5 < r ∨ z ≤ zg 0 ∨ zg (nz + 1) < z)
  push Not at o
  --> o : r ≤ 0.5 ∧ zg 0 < z ∧ z ≤ zg (nz + 1)
  rcases le_or_gt r (rg 0) with l|l
  --> l : r ≤ rg 0
  · nlinarith [h.crude r hr z]
  --> l : rg 0 < r
  obtain ⟨i,hi,i1,i2⟩ := findc l (b ▸ o.1)
  --> i : ℕ;  hi : i < nr;  i1 : rg i < r;  i2 : r ≤ rg (i + 1)
  obtain ⟨j,hj,j1,j2⟩ := findc o.2.1 o.2.2
  --> j : ℕ;  hj : j < nz + 1;  j1 : zg j < z;  j2 : z ≤ zg (j + 1)
  have v a (ha:a<2) j (hj:j<nz+2) : -7/r≤Vn (i+a) j := by
    have := (((fct F 11) i hi).2 a ha j hj).1
    --> this : -7 ≤ Vn (i + a) j * rg (i + 1)
    rw [div_le_iff₀ hr]; /-> ⊢ -7 ≤ Vn (i + a) j * r -/ rcases le_total 0 (Vn (i+a) j) with q|q <;> nlinarith
  have w a ha := le_lp (fr_m (d j hj) ⟨j1.le,j2⟩) (v a ha j (by omega)) (v a ha (j+1) (by omega))
  --> w : ∀ a < 2, -7 / r ≤ Li (fr (zg j) (zg (j + 1)) z) (Vn (i + a) j) (Vn (i + a) (j + 1))
  have := (le_lp (fr_m (c i hi) ⟨i1.le,i2⟩) (w 0 (by simp)) (w 1 (by simp))).trans (h.inn i hi j hj r ⟨i1.le,i2⟩ z ⟨j1.le,j2⟩)
  --> this : -7 / r ≤ P r z
  rw [div_le_iff₀ hr] at this; /-> this : -7 ≤ P r z * r -/ nlinarith
lemma Pot.right (h:Pot P) (z) (f a:ℝ→ℝ) {b:ℝ} (p:0.5≤b) (q:b≤L) : 0≤∫ r in b..L, r*(a r^2/2+P r z*f r^2) := inn0 q fun r hr => by
  --> ⊢ 0 ≤ r * (a r ^ 2 / 2 + P r z * f r ^ 2)
  have r0 : 0<r := by linarith [hr.1]
  have := h.out r r0 z (.inl (by linarith [hr.1])); /-> this : 1 ≤ P r z -/ positivity
lemma easy (F:Facts) (h:Pot P) (z) {m:ℝ} (R:Rl m f a) (hL:1≤L) (hm:m≤ -1 ∨ 33 ≤ m) : 0≤∫ r in (0:ℝ)..L, r*(a r^2/2+P r z*f r^2) := by
  rcases hm with hm|hm
  --> hm : m ≤ -1
  · refine le_trans (by simp; positivity) (hardy R (h.cz z) (by linarith) (fun r => hasDerivAt_const r (-1)) (by intro; linarith) fun r hr => ?_)
    --> r : ℝ;  hr : r ∈ Ioo 0 L  ⊢ 0 ≤ r ^ 2 * P r z + r * 0 / 2 + -1 * (m - 65 * r ^ 2) - (-1) ^ 2 / 2
    nlinarith [h.low F hr.1 z,sq_nonneg (r-0.06)]
  --> hm : 33 ≤ m
  have c := h.cz z; have := R.1; have := R.2.1
  --> c : Continuous fun r => P r z;  this✝ : Continuous f;  this : Continuous a
  rw [←adj (by fun_prop) 0 0.7 L]
  --> ⊢ 0 ≤ (∫ (x : ℝ) in 0..0.7, x * (a x ^ 2 / 2 + P x z * f x ^ 2)) + ∫ (x : ℝ) in 0.7..L, x * (a x ^ 2 / 2 + P x z * f x ^ 2)
  refine add_nonneg (le_trans (by norm_num) (hardy R c (by norm_num) (fun r => ((hid r).fun_mul (hid r)).const_sub 0.49) (by intro; linarith) fun r hr => ?_)) (h.right z f a (by norm_num) (by linarith))
  --> r : ℝ;  hr : r ∈ Ioo 0 0.7
  --> ⊢ 0 ≤ r ^ 2 * P r z + r * -(1 * r + r * 1) / 2 + (0.49 - r * r) * (m - 65 * r ^ 2) - (0.49 - r * r) ^ 2 / 2
  obtain ⟨p,q⟩ := hr
  --> p : 0 < r;  q : r < 0.7
  have g : 0≤0.49-r*r := by nlinarith
  rcases le_or_gt r 0.5 with l|l
  --> l : r ≤ 0.5
  · have : 0.24*16≤(0.49-r*r)*(m-65*r^2-(0.49-r*r)/2) := by gcongr <;> nlinarith
    nlinarith [h.low F p z]
  --> l : 0.5 < r
  · have : 0≤(0.49-r*r)*(m-65*r^2-(0.49-r*r)/2) := mul_nonneg g (by nlinarith)
    nlinarith [mul_le_mul_of_nonneg_left (h.out r p z (.inl l)) (sq_nonneg r)]
lemma hmom (k r) : HasDerivAt (mom k) (r^k*exp (-65*r^2)) r := by
  induction k using Nat.twoStepInduction with
  | zero =>
    --> ⊢ HasDerivAt (mom 0) (r ^ 0 * rexp (-65 * r ^ 2)) r
    have : mom 0=fun r => ∫ t in (0:ℝ)..r, exp (-65*t^2) := by
      ext r; have := intervalIntegral.mul_integral_comp_mul_left (a:=0) (b:=1) (c:=r) (f:=fun t => exp (-65*t^2))
      --> this : r * ∫ (x : ℝ) in 0..1, rexp (-65 * (r * x) ^ 2) = ∫ (x : ℝ) in r * 0..r * 1, rexp (-65 * x ^ 2)
      --> ⊢ mom 0 r = ∫ (t : ℝ) in 0..r, rexp (-65 * t ^ 2)
      rw [mom]; /-> ⊢ (if 0 = 0 then r * boys 0 (65 * r ^ 2) else if 0 = 1 then -rexp (-65 * r ^ 2) / 130 else ((↑0 - 1) * mom (0 - 2) r - r ^ (0 - 1) * rexp (-65 * r ^ 2)) / 130) = … -/ simpa [boys,mul_pow,mul_assoc] using this
    rw [this,pow_zero,one_mul]; /-> ⊢ HasDerivAt (fun r => ∫ (t : ℝ) in 0..r, rexp (-65 * t ^ 2)) (rexp (-65 * r ^ 2)) r -/ exact ((by fun_prop : Continuous fun t:ℝ => exp (-65*t^2)).integral_hasStrictDerivAt 0 r).hasDerivAt
  | one =>
    --> ⊢ HasDerivAt (mom 1) (r ^ 1 * rexp (-65 * r ^ 2)) r
    rw [show mom 1=fun r => -exp (-65*r^2)/130 by ext r; rw [mom]; /-> ⊢ (if 1 = 0 then r * boys 0 (65 * r ^ 2) else if 1 = 1 then -rexp (-65 * r ^ 2) / 130 else ((↑1 - 1) * mom (1 - 2) r - r ^ (1 - 1) * rexp (-65 * r ^ 2)) / 130) = -rexp (-65 * r ^ 2) / 130 -/ simp]
    --> ⊢ HasDerivAt (fun r => -rexp (-65 * r ^ 2) / 130) (r ^ 1 * rexp (-65 * r ^ 2)) r
    exact ((hga 65 r).fun_neg.div_const 130).congr_deriv (by ring)
  | more k ih _ =>
    --> ih : HasDerivAt (mom k) (r ^ k * rexp (-65 * r ^ 2)) r
    --> a✝ : HasDerivAt (mom (k + 1)) (r ^ (k + 1) * rexp (-65 * r ^ 2)) r
    --> ⊢ HasDerivAt (mom (k + 2)) (r ^ (k + 2) * rexp (-65 * r ^ 2)) r
    rw [show mom (k+2)=fun r => ((k+2-1)*mom k r-r^(k+1)*exp (-65*r^2))/130 by ext r; rw [mom]; /-> ih : HasDerivAt (mom k) (r✝ ^ k * rexp (-65 * r✝ ^ 2)) r✝;  a✝ : HasDerivAt (mom (k + 1)) (r✝ ^ (k + 1) * rexp (-65 * r✝ ^ 2)) r✝  ⊢ (if k + 2 = 0 then r * boys 0 (65 * r ^ 2) else if k + 2 = 1 then -rexp (-65 * r ^ 2) / 130 else ((↑(k + 2) - 1) * mom (k + 2 - 2) r - r ^ (k + 2 - 1) * rexp (-65 * r ^ 2)) / 130) = … -/ simp]
    --> ⊢ HasDerivAt (fun r => ((↑k + 2 - 1) * mom k r - r ^ (k + 1) * rexp (-65 * r ^ 2)) / 130) (r ^ (k + 2) * rexp (-65 * r ^ 2)) r
    exact (((ih.const_mul _).fun_sub (((hid r).fun_pow _).fun_mul (hga 65 r))).div_const 130).congr_deriv (by simp; /-> ⊢ ((↑k + 2 - 1) * (r ^ k * rexp (-(65 * r ^ 2))) - ((↑k + 1) * r ^ k * rexp (-(65 * r ^ 2)) + -(r ^ (k + 1) * (2 * 65 * r * rexp (-(65 * r ^ 2)))))) / 130 = r ^ (k + 2) * rexp (-(65 * r ^ 2)) -/ ring)
@[fun_prop] lemma wt_c : Continuous (wt m) := by unfold wt; /-> ⊢ Continuous fun r => r ^ (2 * m + 1) * rexp (-65 * r ^ 2) -/ fun_prop
lemma Wr_J (m i) : HJ (rg i) (rg (i+1)) (wt m) (Wr m i) := ⟨wt_c,ftc (hmom _) wt_c _ _⟩
def ph (m:ℕ) (r:ℝ) : ℝ := r^m*exp (-(65/2)*r^2)
@[fun_prop] lemma ph_c : Continuous (ph m) := by unfold ph; /-> ⊢ Continuous fun r => r ^ m * rexp (-(65 / 2) * r ^ 2) -/ fun_prop
lemma ph_p (m) {r} (h:0<r) : 0<ph m r := by unfold ph; /-> ⊢ 0 < r ^ m * rexp (-(65 / 2) * r ^ 2) -/ positivity
lemma wt_ph (m r) : wt m r=r*ph m r^2 := by rw [wt,ph,mul_pow,←exp_nat_mul]; /-> ⊢ r ^ (2 * m + 1) * rexp (-65 * r ^ 2) = r * ((r ^ m) ^ 2 * rexp (↑2 * (-(65 / 2) * r ^ 2))) -/ ring_nf
lemma wt_min (m) {a b r} (h:0<a) (k:r∈Icc a b) : min (wt m a) (wt m b)≤wt m r := by
  have c := (strictConcaveOn_log_Ioi.concaveOn.smul (c:=((2*m+1:ℕ):ℝ)) (by positivity)).sub (((Even.convexOn_pow (𝕜:=ℝ) even_two).subset (Set.subset_univ _) (convex_Ioi 0)).smul (c:=(65:ℝ)) (by simp))
  --> c : ConcaveOn ℝ (Ioi 0) ((fun x => ↑(2 * m + 1) • log x) - fun x => 65 • x ^ 2)
  have e x (hx:0<x) : wt m x=exp ((2*m+1:ℕ)*log x-65*x^2) := by rw [sub_eq_add_neg,exp_add,exp_nat_mul,exp_log hx,wt,neg_mul]
  have r0 := h.trans_le k.1; have b0 := r0.trans_le k.2
  --> r0 : 0 < r;  b0 : 0 < b
  rw [e a h,e b b0,e r r0,←exp_monotone.map_min,exp_le_exp]; /-> ⊢ min (↑(2 * m + 1) * log a - 65 * a ^ 2) (↑(2 * m + 1) * log b - 65 * b ^ 2) ≤ ↑(2 * m + 1) * log r - 65 * r ^ 2 -/ exact c.min_le_of_mem_Icc h b0 k
def av (m:ℕ) (f:ℝ→ℝ) (i:ℕ) : ℝ := (∫ r in rg (i0 m+i)..rg (i0 m+i+1), r*ph m r*f r)/Wr m (i0 m+i)
def ch (m:ℕ) (f:ℝ→ℝ) (a:ℕ) : ℝ := ∑ i∈range (nw m+1), Ec m a i*av m f i
lemma rcell {i u d y V v1 v2} (r0:0<rg i) (ab:rg i<rg (i+1)) (M0:0<Wr m i) (p0:0<pr m i) (K0:0<Kr i) (k1:-Kr i/2≤v1) (k2:-Kr i/2≤v2)
    (cu:Continuous u) (cd:Continuous d) (cV:Continuous V) (h:∀ x∈Ioo (rg i) (rg (i+1)), HasDerivAt u (d x) x)
    (I2:HJ (rg i) (rg (i+1)) (fun x => wt m x*u x) (y*Wr m i))
    (hV:∀ x∈Icc (rg i) (rg (i+1)), wt m x*(d x^2/2+Li (fr (rg i) (rg (i+1)) x) v1 v2*u x^2)≤V x) :
    Fl (u (rg i)) (u (rg (i+1))) y (RL m i) (RR m i) ((∫ x in rg i..rg (i+1), V x)-vh m i v1 v2*y^2) := by
  have I0 := Wr_J m i
  --> I0 : HJ (rg i) (rg (i + 1)) (wt m) (Wr m i)
  have I1 : HJ (rg i) (rg (i+1)) (fun x => x*wt m x) (Xr m i*Wr m i) := ⟨by fun_prop,by
    --> ⊢ ∫ (x : ℝ) in rg i..rg (i + 1), (fun x => x * wt m x) x = Xr m i * Wr m i
    rw [Xr,div_mul_cancel₀ _ M0.ne']; /-> ⊢ ∫ (x : ℝ) in rg i..rg (i + 1), (fun x => x * wt m x) x = mom (2 * m + 2) (rg (i + 1)) - mom (2 * m + 2) (rg i) -/ exact ftc (fun x => (hmom _ x).congr_deriv (by unfold wt; ring)) (by fun_prop) _ _⟩
  have w0 x (hx:x∈Icc (rg i) (rg (i+1))) : 0≤wt m x := by have := r0.trans_le hx.1; unfold wt; /-> this : 0 < x  ⊢ 0 ≤ x ^ (2 * m + 1) * rexp (-65 * x ^ 2) -/ positivity
  obtain ⟨A,B⟩ := cell ab cu cd h w0 M0 p0 I0 I1 I2
  --> A : Fl (u (rg i)) (u (rg (i + 1))) y ((Xr m i - rg i) / pr m i) ((rg (i + 1) - Xr m i) / pr m i) (pr m i * ∫ (x : ℝ) in rg i..rg (i + 1), d x ^ 2)
  --> B : ∫ (x : ℝ) in rg i..rg (i + 1), wt m x * (u x - y) ^ 2 ≤ Wr m i * (rg (i + 1) - rg i) / 4 * ∫ (x : ℝ) in rg i..rg (i + 1), d x ^ 2
  refine fun α β => (A α β).trans ?_
  --> α β : ℝ
  --> ⊢ pr m i * ∫ (x : ℝ) in rg i..rg (i + 1), d x ^ 2 ≤ (∫ (x : ℝ) in rg i..rg (i + 1), V x) - vh m i v1 v2 * y ^ 2
  have := ((((((HJ.of _ _ fun x => d x^2).mul (min (wt m (rg i)) (wt m (rg (i+1)))/2)).add ((HJ.of _ _ fun x => wt m x*(u x-y)^2).mul (-Kr i))).add (I2.mul ((v1+v2)*y))).add ((I0.frac I1).mul ((v2-v1)*y^2))).add (I0.mul ((-v2-(v2-v1)^2/(2*Kr i))*y^2))).le (HJ.of _ _ V cV) ab.le fun x hx => by
    --> x : ℝ;  hx : x ∈ Icc (rg i) (rg (i + 1))
    --> ⊢ min (wt m (rg i)) (wt m (rg (i + 1))) / 2 * d x ^ 2 + -Kr i * (wt m x * (u x - y) ^ 2) + (v1 + v2) * y * (wt m x * u x) + (v2 - v1) * y ^ 2 * (fr (rg i) (rg (i + 1)) x * wt m x) + (-v2 - (v2 - v1) ^ 2 / (2 * Kr i)) * y ^ 2 * wt m x ≤ V x
    refine le_trans ?_ (hV x hx)
    --> ⊢ … ≤ wt m x * (d x ^ 2 / 2 + Li (fr (rg i) (rg (i + 1)) x) v1 v2 * u x ^ 2)
    have t := fr_m ab hx
    --> t : fr (rg i) (rg (i + 1)) x ∈ Icc 0 1
    generalize fr (rg i) (rg (i+1)) x=s at *
    --> s : ℝ;  t : s ∈ Icc 0 1
    --> ⊢ … + (v2 - v1) * y ^ 2 * (s * wt m x) + … ≤ wt m x * (d x ^ 2 / 2 + Li s v1 v2 * u x ^ 2)
    have q (c e:ℝ) : 0≤(v2-v1)^2/(2*Kr i)*c^2+(v2-v1)*c*e+Kr i/2*e^2 :=
      (show 0≤((v2-v1)*c+Kr i*e)^2/(2*Kr i) by positivity).trans_eq (by field_simp; /-> c e : ℝ  ⊢ ((v2 - v1) * c + Kr i * e) ^ 2 = (v2 - v1) * c * ((v2 - v1) * c + Kr i * e * 2) + Kr i ^ 2 * e ^ 2 -/ ring)
    have z := mul_le_mul_of_nonneg_left (add_le_add (le_lp t (q (-y) (u x-y)) (q y (u x-y))) (mul_le_mul_of_nonneg_right (le_lp t k1 k2) (sq_nonneg (u x-y)))) (w0 x hx)
    --> z : wt m x * (0 + -Kr i / 2 * (u x - y) ^ 2) ≤ wt m x * (Li s ((v2 - v1) ^ 2 / (2 * Kr i) * (-y) ^ 2 + (v2 - v1) * -y * (u x - y) + Kr i / 2 * (u x - y) ^ 2) ((v2 - v1) ^ 2 / (2 * Kr i) * y ^ 2 + (v2 - v1) * y * (u x - y) + Kr i / 2 * (u x - y) ^ 2) + Li s v1 v2 * (u x - y) ^ 2)
    simp only [Li] at z ⊢
    --> z : … ≤ wt m x * ((1 - s) * … + s * … + ((1 - s) * v1 + s * v2) * (u x - y) ^ 2)
    --> ⊢ … ≤ wt m x * (d x ^ 2 / 2 + ((1 - s) * v1 + s * v2) * u x ^ 2)
    linear_combination z+mul_le_mul_of_nonneg_right (wt_min m r0 hx) (sq_nonneg (d x))/2
  --> this : ((min (wt m (rg i)) (wt m (rg (i + 1))) / 2 * ∫ (x : ℝ) in rg i..rg (i + 1), d x ^ 2) + -Kr i * ∫ (x : ℝ) in rg i..rg (i + 1), wt m x * (u x - y) ^ 2) + (v1 + v2) * y * (y * Wr m i) + (v2 - v1) * y ^ 2 * (fr (rg i) (rg (i + 1)) (Xr m i) * Wr m i) + (-v2 - (v2 - v1) ^ 2 / (2 * Kr i)) * y ^ 2 * Wr m i ≤ ∫ (x : ℝ) in rg i..rg (i + 1), V x
  unfold fr at this; unfold vh pr
  --> this : … + (v2 - v1) * y ^ 2 * ((Xr m i - rg i) / (rg (i + 1) - rg i) * Wr m i) + … ≤ ∫ (x : ℝ) in rg i..rg (i + 1), V x
  --> ⊢ (min (wt m (rg i)) (wt m (rg (i + 1))) / 2 - Kr i * Wr m i * (rg (i + 1) - rg i) / 4) * … ≤ … - Wr m i * (v1 + (v2 - v1) * ((Xr m i - rg i) / (rg (i + 1) - rg i)) - (v2 - v1) ^ 2 / (2 * Kr i)) * y ^ 2
  linear_combination this+Kr i*B
lemma stage1 (F:Facts) (h:Pot P) (hm:m<33) (R:Rl m f a) (hL:1≤L) {j z} (hj:j<nz+1) (hz:z∈Icc (zg j) (zg (j+1))) :
    Li (fr (zg j) (zg (j+1)) z) (Q (nc m) (Mc m j) (ch m f) (ch m f)) (Q (nc m) (Mc m (j+1)) (ch m f) (ch m f)) ≤ ∫ r in (0:ℝ)..L, r*(a r^2/2+P r z*f r^2) := by
  obtain ⟨r0,-,rN,rm,zm,rp⟩ := fct F 7
  --> r0 : 0 < rg 0;  rN : rg nr = 0.5;  rm : ∀ i < nr, rg i < rg (i + 1)
  --> zm : ∀ j < nz + 1, zg j < zg (j + 1);  rp : ∀ i < nr + 1, 0 < rg i
  obtain ⟨e,g0,g1,c1,wp⟩ := (fct F 12) m hm
  --> e : i0 m + (nw m + 1) = nr;  g0 : 0 ≤ gam m
  --> g1 : 36 ≤ gam m * (↑m + 0.5 - 65 * rg (i0 m) ^ 2 - gam m * rg (i0 m) / 2)
  --> c1 : 0 < 1 - cb m * RL m (i0 m);  wp : ∀ i < nw m + 1, 0 < Wr m (i0 m + i) ∧ 0 < pr m (i0 m + i)
  have cP := h.cz z
  --> cP : Continuous fun r => P r z
  have b0 := rp (i0 m) (by omega)
  --> b0 : 0 < rg (i0 m)
  have H := hardy R cP b0.le (fun r => (hid r).const_mul (gam m)) (by simp) fun r hr => by
    --> r : ℝ;  hr : r ∈ Ioo 0 (rg (i0 m))
    --> ⊢ 0 ≤ r ^ 2 * P r z + r * (gam m * 1) / 2 + gam m * r * (↑m - 65 * r ^ 2) - (gam m * r) ^ 2 / 2
    obtain ⟨p,q⟩ := hr
    --> p : 0 < r;  q : r < rg (i0 m)
    have : 36≤gam m*(m+0.5-65*r^2-gam m*r/2) := g1.trans (by gcongr)
    linear_combination r*this+r*h.crude r p z
  --> H : -(gam m * rg (i0 m)) * f (rg (i0 m)) ^ 2 / 2 ≤ ∫ (r : ℝ) in 0..rg (i0 m), r * (a r ^ 2 / 2 + P r z * f r ^ 2)
  obtain ⟨cf,ca,d,R⟩ := R
  --> cf : Continuous f;  ca : Continuous a;  d : ℝ → ℝ
  --> R : ∀ (r : ℝ), HasDerivAt f (d r) r ∧ r * d r = r * a r + (↑m - 65 * r ^ 2) * f r
  have ht := fr_m (zm j hj) hz
  --> ht : fr (zg j) (zg (j + 1)) z ∈ Icc 0 1
  have inn := fun i hi r hr => h.inn i hi j hj r hr z hz
  --> inn : ∀ i < nr, ∀ r ∈ Icc (rg i) (rg (i + 1)), Li (fr (rg i) (rg (i + 1)) r) (Li (fr (zg j) (zg (j + 1)) z) (Vn i j) (Vn i (j + 1))) (Li (fr (zg j) (zg (j + 1)) z) (Vn (i + 1) j) (Vn (i + 1) (j + 1))) ≤ P r z
  generalize fr (zg j) (zg (j+1)) z=t at *
  --> t : ℝ;  ht : t ∈ Icc 0 1
  --> inn : ∀ i < nr, ∀ r ∈ Icc (rg i) (rg (i + 1)), Li (fr (rg i) (rg (i + 1)) r) (Li t (Vn i j) (Vn i (j + 1))) (Li t (Vn (i + 1) j) (Vn (i + 1) (j + 1))) ≤ P r z
  --> ⊢ Li t (Q (nc m) (Mc m j) (ch m f) (ch m f)) (Q (nc m) (Mc m (j + 1)) (ch m f) (ch m f)) ≤ ∫ (r : ℝ) in 0..L, r * (a r ^ 2 / 2 + P r z * f r ^ 2)
  let U (f:ℝ→ℝ) (r:ℝ) := f r/ph m (max r (rg 0))
  have cU {f} (c:Continuous f) : Continuous (U f) := c.div (by fun_prop) fun r => (ph_p m (lt_max_of_lt_right r0)).ne'
  have eU (f) {r} (c:rg 0≤r) : f r=ph m r*U f r := by have := ph_p m (r0.trans_le c); simp only [U,max_eq_left c]; /-> this : 0 < ph m r  ⊢ f r = ph m r * (f r / ph m r) -/ field_simp
  have dU r (c:rg 0<r) : HasDerivAt (U f) (U a r) r := by
    have p := r0.trans c; have q := ph_p m p
    --> p : 0 < r;  q : 0 < ph m r
    have : HasDerivAt (ph m) ((m/r-65*r)*ph m r) r := (((hid r).fun_pow m).fun_mul (hga _ r)).congr_deriv (by
      --> ⊢ ↑m * r ^ (m - 1) * 1 * rexp (-(65 / 2) * r ^ 2) + r ^ m * (-2 * (65 / 2) * r * rexp (-(65 / 2) * r ^ 2)) = (↑m / r - 65 * r) * ph m r
      unfold ph; rcases m with _|m
      --> hm : 0 < 33;  e : i0 0 + (nw 0 + 1) = nr;  g0 : 0 ≤ gam 0
      --> g1 : 36 ≤ gam 0 * (↑0 + 0.5 - 65 * rg (i0 0) ^ 2 - gam 0 * rg (i0 0) / 2)
      --> c1 : 0 < 1 - cb 0 * RL 0 (i0 0);  wp : ∀ i < nw 0 + 1, 0 < Wr 0 (i0 0 + i) ∧ 0 < pr 0 (i0 0 + i)
      --> b0 : 0 < rg (i0 0)
      --> H : -(gam 0 * rg (i0 0)) * f (rg (i0 0)) ^ 2 / 2 ≤ ∫ (r : ℝ) in 0..rg (i0 0), r * (a r ^ 2 / 2 + P r z * f r ^ 2)
      --> R : ∀ (r : ℝ), HasDerivAt f (d r) r ∧ r * d r = r * a r + (↑0 - 65 * r ^ 2) * f r
      --> eU : ∀ (f : ℝ → ℝ) {r : ℝ}, rg 0 ≤ r → f r = ph 0 r * U f r;  q : 0 < ph 0 r
      --> ⊢ ↑0 * r ^ (0 - 1) * 1 * rexp (-(65 / 2) * r ^ 2) + r ^ 0 * … = (↑0 / r - 65 * r) * (r ^ 0 * rexp (-(65 / 2) * r ^ 2))
      · simp; /-> ⊢ 2 * (65 / 2) = 65 ∨ r = 0 -/ norm_num
      --> hm : m + 1 < 33;  e : i0 (m + 1) + (nw (m + 1) + 1) = nr;  g0 : 0 ≤ gam (m + 1)
      --> g1 : 36 ≤ gam (m + 1) * (↑(m + 1) + 0.5 - 65 * rg (i0 (m + 1)) ^ 2 - gam (m + 1) * rg (i0 (m + 1)) / 2)
      --> c1 : 0 < 1 - cb (m + 1) * RL (m + 1) (i0 (m + 1))
      --> wp : ∀ i < nw (m + 1) + 1, 0 < Wr (m + 1) (i0 (m + 1) + i) ∧ 0 < pr (m + 1) (i0 (m + 1) + i)
      --> b0 : 0 < rg (i0 (m + 1))
      --> H : -(gam (m + 1) * rg (i0 (m + 1))) * f (rg (i0 (m + 1))) ^ 2 / 2 ≤ ∫ (r : ℝ) in 0..rg (i0 (m + 1)), r * (a r ^ 2 / 2 + P r z * f r ^ 2)
      --> R : ∀ (r : ℝ), HasDerivAt f (d r) r ∧ r * d r = r * a r + (↑(m + 1) - 65 * r ^ 2) * f r
      --> eU : ∀ (f : ℝ → ℝ) {r : ℝ}, rg 0 ≤ r → f r = ph (m + 1) r * U f r;  q : 0 < ph (m + 1) r
      --> ⊢ ↑(m + 1) * r ^ (m + 1 - 1) * 1 * rexp (-(65 / 2) * r ^ 2) + r ^ (m + 1) * … = (↑(m + 1) / r - 65 * r) * (r ^ (m + 1) * rexp (-(65 / 2) * r ^ 2))
      (rw [Nat.add_sub_cancel]; field_simp; /-> ⊢ r * (↑(m + 1) * r ^ m + -(65 * r * r ^ (m + 1))) = r ^ (m + 1) * (↑(m + 1) - 65 * r ^ 2) -/ ring))
    refine (((R r).1.fun_div this q.ne').congr_deriv ?_).congr_of_eventuallyEq ((lt_mem_nhds c).mono fun x hx => by simp [U,hx.le])
    --> ⊢ (d r * ph m r - f r * ((↑m / r - 65 * r) * ph m r)) / ph m r ^ 2 = U a r
    simp only [U,max_eq_left c.le]; field_simp; /-> ⊢ d r * r - f r * (↑m - r ^ 2 * 65) = r * a r -/ linarith [(R r).2]
  let v (j i:ℕ) := vh m (i0 m+i) (Vn (i0 m+i) j) (Vn (i0 m+i+1) j)*av m f i^2
  have C := chain (nw m) (fun i => U f (rg (i0 m+i))) (av m f) (fun i => RL m (i0 m+i)) (fun i => RR m (i0 m+i))
    (fun i => (∫ r in rg (i0 m+i)..rg (i0 m+(i+1)), r*(a r^2/2+P r z*f r^2))-Li t (v j i) (v (j+1) i)) (cb m) (by unfold cb wt; positivity) c1 fun i hi α β => by
    --> i : ℕ;  hi : i < nw m + 1;  α β : ℝ
    --> ⊢ 2 * α * (av m f i - U f (rg (i0 m + i))) - α ^ 2 * RL m (i0 m + i) + 2 * β * (U f (rg (i0 m + (i + 1))) - av m f i) - β ^ 2 * RR m (i0 m + i) ≤ (∫ (r : ℝ) in rg (i0 m + i)..rg (i0 m + (i + 1)), r * (a r ^ 2 / 2 + P r z * f r ^ 2)) - Li t (v j i) (v (j + 1) i)
    have l : i0 m+i<nr := by omega
    have g := gmono rm (Nat.zero_le _) l.le
    --> g : rg 0 ≤ rg (i0 m + i)
    obtain ⟨K0,K⟩ := (fct F 11) _ l
    --> K0 : 0 < Kr (i0 m + i)
    --> K : ∀ a < 2, ∀ j < nz + 2, -7 ≤ Vn (i0 m + i + a) j * rg (i0 m + i + 1) ∧ -Kr (i0 m + i) / 2 ≤ Vn (i0 m + i + a) j
    have k a ha := le_lp ht (K a ha j (by omega)).2 (K a ha (j+1) (by omega)).2
    --> k : ∀ a < 2, -Kr (i0 m + i) / 2 ≤ Li t (Vn (i0 m + i + a) j) (Vn (i0 m + i + a) (j + 1))
    obtain ⟨w0,p0⟩ := wp i hi
    --> w0 : 0 < Wr m (i0 m + i);  p0 : 0 < pr m (i0 m + i)
    refine (rcell (y:=av m f i) (V:=fun r => r*(a r^2/2+P r z*f r^2)) (rp _ (by omega)) (rm _ l) w0 p0 K0 (k 0 (by simp)) (k 1 (by simp)) (cU cf) (cU ca) (by fun_prop) (fun x hx => dU x (g.trans_lt hx.1)) ⟨wt_c.mul (cU cf),?_⟩ (fun x hx => ?_) α β).trans (sub_le_sub_left ?_ _)
    --> ⊢ ∫ (x : ℝ) in rg (i0 m + i)..rg (i0 m + i + 1), (fun x => wt m x * U f x) x = av m f i * Wr m (i0 m + i)
    · rw [av,div_mul_cancel₀ _ w0.ne']; refine intervalIntegral.integral_congr fun x hx => ?_
      --> x : ℝ;  hx : x ∈ Set.uIcc (rg (i0 m + i)) (rg (i0 m + i + 1))  ⊢ wt m x * U f x = x * ph m x * f x
      rw [Set.uIcc_of_le (rm _ l).le] at hx; simp only [eU f (g.trans hx.1),wt_ph]; /-> hx : x ∈ Icc (rg (i0 m + i)) (rg (i0 m + i + 1))  ⊢ x * ph m x ^ 2 * U f x = x * ph m x * (ph m x * U f x) -/ ring
    --> x : ℝ;  hx : x ∈ Icc (rg (i0 m + i)) (rg (i0 m + i + 1))
    --> ⊢ wt m x * (U a x ^ 2 / 2 + Li (fr (rg (i0 m + i)) (rg (i0 m + i + 1)) x) (Li t (Vn (i0 m + i + 0) j) (Vn (i0 m + i + 0) (j + 1))) (Li t (Vn (i0 m + i + 1) j) (Vn (i0 m + i + 1) (j + 1))) * U f x ^ 2) ≤ x * (a x ^ 2 / 2 + P x z * f x ^ 2)
    · have x0 := r0.trans_le (g.trans hx.1)
      --> x0 : 0 < x
      simp only [eU f (g.trans hx.1),eU a (g.trans hx.1),wt_ph,add_zero]
      --> ⊢ x * ph m x ^ 2 * (U a x ^ 2 / 2 + Li … (Li t (Vn (i0 m + i) j) (Vn (i0 m + i) (j + 1))) … * U f x ^ 2) ≤ x * ((ph m x * U a x) ^ 2 / 2 + P x z * (ph m x * U f x) ^ 2)
      linear_combination x*ph m x^2*U f x^2*inn _ l x hx
    --> ⊢ Li t (v j i) (v (j + 1) i) ≤ vh m (i0 m + i) (Li t (Vn (i0 m + i + 0) j) (Vn (i0 m + i + 0) (j + 1))) (Li t (Vn (i0 m + i + 1) j) (Vn (i0 m + i + 1) (j + 1))) * av m f i ^ 2
    · have := ht.1; have := sub_nonneg.2 ht.2
      --> this✝ : 0 ≤ t;  this : 0 ≤ 1 - t
      simp only [v,vh,Li,add_zero]
      linear_combination (by positivity : 0≤t*(1-t)*Wr m (i0 m+i)*av m f i^2*(Vn (i0 m+i+1) j-Vn (i0 m+i) j-Vn (i0 m+i+1) (j+1)+Vn (i0 m+i) (j+1))^2/(2*Kr (i0 m+i)))
  --> C : ∑ i ∈ range (nw m), 1 / (RR m (i0 m + i) + RL m (i0 m + (i + 1))) * (av m f (i + 1) - av m f i) ^ 2 - cb m / (1 - cb m * RL m (i0 m + 0)) * av m f 0 ^ 2 ≤ ∑ i ∈ range (nw m + 1), ((∫ (r : ℝ) in rg (i0 m + i)..rg (i0 m + (i + 1)), r * (a r ^ 2 / 2 + P r z * f r ^ 2)) - Li t (v j i) (v (j + 1) i)) - cb m * U f (rg (i0 m + 0)) ^ 2
  have S j (hj:j<nz+2) : Q (nc m) (Mc m j) (ch m f) (ch m f) ≤ ∑ i∈range (nw m), kr m i*(av m f (i+1)-av m f i)^2+∑ i∈range (nw m+1), v j i-cb m/(1-cb m*RL m (i0 m))*av m f 0^2 := by
    have : 0≤Q _ _ _ _ := (fct F 14) (fo j) (by unfold fo; omega) m hm (av m f)
    --> this : 0 ≤ Q (nw m + 1) (fun i k => A1 m (fo j) i k) (av m f) (av m f)
    have ff : fo (fo j)=fo j := by unfold fo; /-> ⊢ min (min j (nz + 1 - j)) (nz + 1 - min j (nz + 1 - j)) = min j (nz + 1 - j) -/ omega
    have e1 i : Vn i (fo j)=Vn i j := by simp only [Vn,ff]
    have e2 a b : Mc m (fo j) a b=Mc m j a b := by simp only [Mc,ff]
    have e3 a i k : Ec m a i*ME m (fo j) a k=∑ b∈range (nc m), Ec m a i*Mc m j a b*Ec m b k := by simp only [ME,Mc,mul_sum,mul_assoc]
    unfold A1 at this; simp only [ff,e1,e2,e3,ite_self] at this; rw [Q_sub,Q_add,Q_tri,Q_diag,sub_nonneg] at this
    --> this : Q (nw m + 1) (fun i k => ∑ x ∈ range (nc m), ∑ b ∈ range (nc m), Ec m x i * Mc m j x b * Ec m b k) (av m f) (av m f) ≤ ∑ i ∈ range (nw m), kr m i * (av m f (i + 1) - av m f i) ^ 2 + ∑ i ∈ range (nw m + 1), (vh m (i0 m + i) (Vn (i0 m + i) j) (Vn (i0 m + i + 1) j) - if i = 0 then cb m / (1 - cb m * RL m (i0 m)) else 0) * av m f i ^ 2
    refine le_trans (le_of_eq ?_) (this.trans_eq ?_)
    --> ⊢ Q (nc m) (Mc m j) (ch m f) (ch m f) = Q (nw m + 1) (fun i k => ∑ x ∈ range (nc m), ∑ b ∈ range (nc m), Ec m x i * Mc m j x b * Ec m b k) (av m f) (av m f)
    · simp only [Q_sum,Q_one]; unfold Q ch; scg a h; scg b h; congr 1; rw [sum_mul]; scg i h; ring
    --> ⊢ … + ∑ i ∈ range (nw m + 1), (vh m (i0 m + i) (Vn (i0 m + i) j) (Vn (i0 m + i + 1) j) - if i = 0 then cb m / (1 - cb m * RL m (i0 m)) else 0) * av m f i ^ 2 = ∑ i ∈ range (nw m), kr m i * (av m f (i + 1) - av m f i) ^ 2 + ∑ i ∈ range (nw m + 1), v j i - …
    · simp [sub_mul,v,add_sub_assoc]
  refine (lp_le ht (S j (by omega)) (S (j+1) (by omega))).trans ?_
  --> ⊢ Li t (∑ i ∈ range (nw m), kr m i * (av m f (i + 1) - av m f i) ^ 2 + ∑ i ∈ range (nw m + 1), v j i - cb m / (1 - cb m * RL m (i0 m)) * av m f 0 ^ 2) (∑ i ∈ range (nw m), kr m i * (av m f (i + 1) - av m f i) ^ 2 + ∑ i ∈ range (nw m + 1), v (j + 1) i - cb m / (1 - cb m * RL m (i0 m)) * av m f 0 ^ 2) ≤ …
  rw [splitI (by fun_prop) 0 L (fun i => rg (i0 m+i)) (nw m+1),e,rN]
  --> ⊢ … ≤ ((∫ (x : ℝ) in 0..rg (i0 m + 0), x * (a x ^ 2 / 2 + P x z * f x ^ 2)) + ∑ i ∈ range (nw m + 1), ∫ (x : ℝ) in rg (i0 m + i)..rg (i0 m + (i + 1)), x * (a x ^ 2 / 2 + P x z * f x ^ 2)) + ∫ (x : ℝ) in 0.5..L, x * (a x ^ 2 / 2 + P x z * f x ^ 2)
  have r := h.right (L:=L) z f a le_rfl (by linarith)
  --> r : 0 ≤ ∫ (r : ℝ) in 0.5..L, r * (a r ^ 2 / 2 + P r z * f r ^ 2)
  rw [eU f (gmono rm (Nat.zero_le _) (show i0 m≤nr by omega))] at H
  --> H : -(gam m * rg (i0 m)) * (ph m (rg (i0 m)) * U f (rg (i0 m))) ^ 2 / 2 ≤ …
  simp only [sum_sub_distrib,Li,sum_add_distrib,←mul_sum,add_zero,kr,cb,wt_ph] at C ⊢
  --> C : … - gam m * (rg (i0 m) * ph m (rg (i0 m)) ^ 2) / 2 / (1 - gam m * (rg (i0 m) * ph m (rg (i0 m)) ^ 2) / 2 * RL m (i0 m)) * av m f 0 ^ 2 ≤ (∑ x ∈ range (nw m + 1), ∫ (r : ℝ) in rg (i0 m + x)..rg (i0 m + (x + 1)), r * (a r ^ 2 / 2 + P r z * f r ^ 2)) - ((1 - t) * ∑ i ∈ range (nw m + 1), v j i + t * ∑ i ∈ range (nw m + 1), v (j + 1) i) - gam m * (rg (i0 m) * ph m (rg (i0 m)) ^ 2) / 2 * U f (rg (i0 m)) ^ 2
  --> ⊢ (long)
  linear_combination C+r+H
lemma bessel (F:Facts) (hm:m<33) (cf:Continuous f) (hL:1≤L) : ∑ a∈range (nc m), ch m f a^2 ≤ ∫ r in (0:ℝ)..L, r*f r^2 := by
  obtain ⟨-,-,rN,rm,-,rp⟩ := fct F 7
  --> rN : rg nr = 0.5;  rm : ∀ i < nr, rg i < rg (i + 1);  rp : ∀ i < nr + 1, 0 < rg i
  obtain ⟨e,-,-,-,wp⟩ := (fct F 12) m hm
  --> e : i0 m + (nw m + 1) = nr;  wp : ∀ i < nw m + 1, 0 < Wr m (i0 m + i) ∧ 0 < pr m (i0 m + i)
  have : 0≤Q _ _ _ _ := (fct F 13) m hm (av m f)
  --> this : 0 ≤ Q (nw m + 1) (fun i k => (if i = k then Wr m (i0 m + i) else 0) - ∑ a ∈ range (nc m), Ec m a i * Ec m a k) (av m f) (av m f)
  rw [Q_sub,Q_diag,Q_sum,sub_nonneg] at this; simp only [Q_one,←sq] at this
  --> this : ∑ x ∈ range (nc m), (∑ i ∈ range (nw m + 1), Ec m x i * av m f i) ^ 2 ≤ ∑ i ∈ range (nw m + 1), Wr m (i0 m + i) * av m f i ^ 2
  refine this.trans ?_
  --> ⊢ ∑ i ∈ range (nw m + 1), Wr m (i0 m + i) * av m f i ^ 2 ≤ ∫ (r : ℝ) in 0..L, r * f r ^ 2
  rw [splitI (by fun_prop) 0 L (fun i => rg (i0 m+i)) (nw m+1),e,rN]
  --> ⊢ … ≤ ((∫ (x : ℝ) in 0..rg (i0 m + 0), x * f x ^ 2) + ∑ i ∈ range (nw m + 1), ∫ (x : ℝ) in rg (i0 m + i)..rg (i0 m + (i + 1)), x * f x ^ 2) + ∫ (x : ℝ) in 0.5..L, x * f x ^ 2
  refine le_add_of_le_of_nonneg (le_add_of_nonneg_of_le (inn0 (rp _ (by omega)).le fun r hr => mul_nonneg hr.1.le (sq_nonneg _)) (sum_le_sum fun i hi => ?_)) (inn0 (by linarith) fun r hr => mul_nonneg (by linarith [hr.1]) (sq_nonneg _))
  --> i : ℕ;  hi : i ∈ range (nw m + 1)
  --> ⊢ Wr m (i0 m + i) * av m f i ^ 2 ≤ ∫ (x : ℝ) in rg (i0 m + i)..rg (i0 m + (i + 1)), x * f x ^ 2
  rw [mem_range] at hi
  --> hi : i < nw m + 1
  refine le_trans (le_of_eq ?_) ((((HJ.of _ _ fun r => r*ph m r*f r).mul (2*av m f i)).add ((Wr_J m (i0 m+i)).mul (-av m f i^2))).le (HJ.of _ _ fun r => r*f r^2) (rm _ (by omega)).le fun r hr => ?_)
  --> ⊢ Wr m (i0 m + i) * av m f i ^ 2 = (2 * av m f i * ∫ (x : ℝ) in rg (i0 m + i)..rg (i0 m + i + 1), x * ph m x * f x) + -av m f i ^ 2 * Wr m (i0 m + i)
  · have := (wp i hi).1; rw [show ∫ r in rg (i0 m+i)..rg (i0 m+i+1), r*ph m r*f r=av m f i*Wr m (i0 m+i) from (div_mul_cancel₀ _ this.ne').symm]; /-> this : 0 < Wr m (i0 m + i)  ⊢ Wr m (i0 m + i) * av m f i ^ 2 = 2 * av m f i * (av m f i * Wr m (i0 m + i)) + -av m f i ^ 2 * Wr m (i0 m + i) -/ ring
  --> r : ℝ;  hr : r ∈ Icc (rg (i0 m + i)) (rg (i0 m + i + 1))
  --> ⊢ 2 * av m f i * (r * ph m r * f r) + -av m f i ^ 2 * wt m r ≤ r * f r ^ 2
  · rw [wt_ph]; /-> ⊢ 2 * av m f i * (r * ph m r * f r) + -av m f i ^ 2 * (r * ph m r ^ 2) ≤ r * f r ^ 2 -/ linarith [mul_nonneg ((rp _ (by omega)).le.trans hr.1) (sq_nonneg (f r-av m f i*ph m r))]
def zav (c:ℝ→ℝ) (j:ℕ) : ℝ := (∫ z in zg j..zg (j+1), c z)/hz j
lemma stage2 (F:Facts) (hm:m<33) (c d:ℕ→ℝ→ℝ) (cd:∀ a, Continuous (d a)) (h:∀ a z, HasDerivAt (c a) (d a z) z) {V:ℝ→ℝ} (cV:Continuous V)
    (hV:∀ j<nz+1, ∀ z∈Icc (zg j) (zg (j+1)), Li (fr (zg j) (zg (j+1)) z) (Q (nc m) (Mc m j) (c · z) (c · z)) (Q (nc m) (Mc m (j+1)) (c · z) (c · z))+1/2*∑ a∈range (nc m), d a z^2≤V z) :
    0≤(∑ j∈range (nz+1), ∫ z in zg j..zg (j+1), V z)+∑ l∈range (nl m), (∑ j∈range (nz+1), ∑ a∈range (nc m), Gc m l j a*zav (c a) j)^2 := by
  obtain ⟨-,-,-,-,zm,-⟩ := fct F 7
  --> zm : ∀ j < nz + 1, zg j < zg (j + 1)
  have cc a : Continuous (c a) := continuous_iff_continuousAt.2 fun x => (h a x).continuousAt
  have h0 j (hj:j<nz+1) : 0<hz j := sub_pos.2 (zm j hj)
  have I0 j : HJ (zg j) (zg (j+1)) _ (hz j) := HJ.one _ _
  --> I0 : ∀ (j : ℕ), HJ (zg j) (zg (j + 1)) (fun x => 1) (hz j)
  have I1 j : HJ (zg j) (zg (j+1)) (fun x => x*1) ((zg j+zg (j+1))/2*hz j) := ⟨by fun_prop,by simp [hz]; /-> j : ℕ  ⊢ (zg (j + 1) ^ 2 - zg j ^ 2) / 2 = (zg j + zg (j + 1)) / 2 * (zg (j + 1) - zg j) -/ ring⟩
  have I2 j (hj:j<nz+1) a : HJ (zg j) (zg (j+1)) (fun x => 1*c a x) (zav (c a) j*hz j) := ⟨by fun_prop,by simp [zav,(h0 j hj).ne']⟩
  have C j hj a := cell (zm j hj) (cc a) (cd a) (fun x _ => h a x) (by simp) (h0 j hj) ((fct F 15) m hm j hj).2.1 (I0 j) (I1 j) (I2 j hj a)
  --> C : ∀ j < nz + 1, ∀ (a : ℕ), Fl (c a (zg j)) (c a (zg (j + 1))) (zav (c a) j) (((zg j + zg (j + 1)) / 2 - zg j) / pz m j) ((zg (j + 1) - (zg j + zg (j + 1)) / 2) / pz m j) (pz m j * ∫ (x : ℝ) in zg j..zg (j + 1), d a x ^ 2) ∧ ∫ (x : ℝ) in zg j..zg (j + 1), 1 * (c a x - zav (c a) j) ^ 2 ≤ hz j * (zg (j + 1) - zg j) / 4 * ∫ (x : ℝ) in zg j..zg (j + 1), d a x ^ 2
  have K a := chain nz (fun j => c a (zg j)) (zav (c a)) (fun j => hz j/2/pz m j) (fun j => hz j/2/pz m j) (fun j => pz m j*∫ x in zg j..zg (j+1), d a x^2) 0 le_rfl (by simp) fun j hj => by
    --> a j : ℕ;  hj : j < nz + 1
    --> ⊢ Fl (c a (zg j)) (c a (zg (j + 1))) (zav (c a) j) (hz j / 2 / pz m j) (hz j / 2 / pz m j) (pz m j * ∫ (x : ℝ) in zg j..zg (j + 1), d a x ^ 2)
    convert (C j hj a).1 using 2 <;> (unfold hz; ring)
  --> K : ∀ (a : ℕ), ∑ i ∈ range nz, 1 / (hz i / 2 / pz m i + hz (i + 1) / 2 / pz m (i + 1)) * (zav (c a) (i + 1) - zav (c a) i) ^ 2 - 0 / (1 - 0 * (hz 0 / 2 / pz m 0)) * zav (c a) 0 ^ 2 ≤ (∑ i ∈ range (nz + 1), pz m i * ∫ (x : ℝ) in zg i..zg (i + 1), d a x ^ 2) - 0 * c a (zg 0) ^ 2
  simp only [zero_div,zero_mul,sub_zero] at K
  --> K : ∀ (a : ℕ), … ≤ ∑ i ∈ range (nz + 1), …
  have S j (hj:j∈range (nz+1)) : ∑ a∈range (nc m), pz m j*(∫ x in zg j..zg (j+1), d a x^2)+Q (nc m) (fun a b => hz j*((Mc m j a b+Mc m (j+1) a b)/2-Tc m j a b)) (fun a => zav (c a) j) (fun a => zav (c a) j) ≤ ∫ z in zg j..zg (j+1), V z := by
    rw [mem_range] at hj
    --> hj : j < nz + 1
    obtain ⟨K0,-,ps⟩ := (fct F 15) m hm j hj
    --> K0 : 0 ≤ Kz m j
    --> ps : ∀ e < 2, psd (2 * nc m) fun p q => A2 m j e (p / nc m) (p % nc m) (q / nc m) (q % nc m)
    let x a := zav (c a) j
    have Y a := (I2 j hj a).add ((I0 j).mul (-x a))
    --> Y : ∀ (a : ℕ), HJ (zg j) (zg (j + 1)) (fun x_1 => 1 * c a x_1 + -x a * 1) (zav (c a) j * hz j + -x a * hz j)
    have T := HJ.sum (nc m) fun a => HJ.sum (nc m) fun b => ((((I0 j).mul (x a*(Mc m j a b-Tc m j a b)*x b)).add (((I0 j).frac (I1 j)).mul (x a*(Mc m (j+1) a b-Mc m j a b)*x b))).add ((((Y a).mul (x b)).add ((Y b).mul (x a))).mul ((Mc m j a b+Mc m (j+1) a b)/2)))
    refine le_trans (add_le_add ?_ (le_of_eq ?_)) (((HJ.sum (nc m) fun a => ((HJ.of _ _ fun z => d a z^2).mul (1/2)).add ((HJ.of _ _ fun z => 1*(c a z-x a)^2).mul (-Kz m j))).add T).le (HJ.of _ _ V cV) (zm j hj).le fun z hz => le_trans ?_ (hV j hj z hz))
    --> ⊢ ∑ a ∈ range (nc m), … ≤ ∑ i ∈ range (nc m), ((1 / 2 * ∫ (x : ℝ) in zg j..zg (j + 1), d i x ^ 2) + -Kz m j * ∫ (x_1 : ℝ) in zg j..zg (j + 1), 1 * (c i x_1 - x i) ^ 2)
    · refine sum_le_sum fun a _ => ?_
      --> a : ℕ;  x✝ : a ∈ range (nc m)
      --> ⊢ … ≤ (1 / 2 * ∫ (x : ℝ) in zg j..zg (j + 1), d a x ^ 2) + -Kz m j * ∫ (x_1 : ℝ) in zg j..zg (j + 1), 1 * (c a x_1 - x a) ^ 2
      have := (C j hj a).2; simp only [pz,hz,x] at this ⊢; /-> this : ∫ (x : ℝ) in zg j..zg (j + 1), 1 * (c a x - zav (c a) j) ^ 2 ≤ (zg (j + 1) - zg j) * (zg (j + 1) - zg j) / 4 * ∫ (x : ℝ) in zg j..zg (j + 1), d a x ^ 2  ⊢ (1 / 2 - Kz m j * (zg (j + 1) - zg j) ^ 2 / 4) * … ≤ … + -Kz m j * ∫ (x : ℝ) in zg j..zg (j + 1), 1 * (c a x - zav (c a) j) ^ 2 -/ linear_combination Kz m j*this
    --> ⊢ (Q (nc m) … (fun a => zav (c a) j) fun a => zav (c a) j) = ∑ i ∈ range (nc m), ∑ i_1 ∈ range (nc m), (x i * (Mc m j i i_1 - Tc m j i i_1) * x i_1 * hz j + x i * (Mc m (j + 1) i i_1 - Mc m j i i_1) * x i_1 * (fr (zg j) (zg (j + 1)) ((zg j + zg (j + 1)) / 2) * hz j) + (Mc m j i i_1 + Mc m (j + 1) i i_1) / 2 * (x i_1 * (zav (c i) j * hz j + -x i * hz j) + x i * (zav (c i_1) j * hz j + -x i_1 * hz j)))
    · have : fr (zg j) (zg (j+1)) ((zg j+zg (j+1))/2)=1/2 := by have := sub_pos.2 (zm j hj); unfold fr; field_simp; /-> this : 0 < zg (j + 1) - zg j  ⊢ zg j + zg (j + 1) - zg j * 2 = zg (j + 1) - zg j -/ ring
      unfold Q; scg a h; scg b h; simp only [this,x]; /-> a : ℕ;  h✝ : a ∈ range (nc m);  b : ℕ;  h : b ∈ range (nc m)  ⊢ zav (c a) j * (hz j * …) * zav (c b) j = zav (c a) j * (Mc m j a b - Tc m j a b) * zav (c b) j * hz j + zav (c a) j * (Mc m (j + 1) a b - Mc m j a b) * zav (c b) j * (1 / 2 * hz j) + (Mc m j a b + Mc m (j + 1) a b) / 2 * (zav (c b) j * (zav (c a) j * hz j + -zav (c a) j * hz j) + zav (c a) j * (zav (c b) j * hz j + -zav (c b) j * hz j)) -/ ring
    --> z : ℝ;  hz : z ∈ Icc (zg j) (zg (j + 1))  ⊢ (long)
    have p e he := psd2 (ps e he) fun s a => if s=0 then x a else c a z-x a
    --> p : ∀ e < 2, 0 ≤ ∑ i ∈ range 2, ∑ k ∈ range 2, Q (nc m) (fun a b => A2 m j e i a k b) (fun a => if i = 0 then x a else c a z - x a) fun a => if k = 0 then x a else c a z - x a
    --> ⊢ (long)
    have := le_lp (fr_m (zm j hj) hz) (p 0 (by simp)) (p 1 (by simp))
    --> this : 0 ≤ Li (fr (zg j) (zg (j + 1)) z) (∑ i ∈ range 2, ∑ k ∈ range 2, Q (nc m) (fun a b => A2 m j 0 i a k b) (fun a => if i = 0 then x a else c a z - x a) fun a => if k = 0 then x a else c a z - x a) (∑ i ∈ range 2, ∑ k ∈ range 2, Q (nc m) (fun a b => A2 m j 1 i a k b) (fun a => if i = 0 then x a else c a z - x a) fun a => if k = 0 then x a else c a z - x a)
    --> ⊢ (long)
    rw [←sub_nonneg]; refine this.trans_eq ?_
    generalize fr (zg j) (zg (j+1)) z=t
    --> t : ℝ  ⊢ (long)
    simp only [Finset.sum_range_succ,Finset.sum_range_zero,A2,if_true,one_ne_zero,zero_ne_one,if_false,zero_add,add_zero,Q_add,Q_diag]
    simp only [Li,Q,mul_sum,←sum_add_distrib,←sum_sub_distrib]
    scg a h
    --> a : ℕ;  h : a ∈ range (nc m)  ⊢ (long)
    suffices ∀ (f1 f2 f3 f4 f5 f6 g1 g2:ℕ→ℝ) (A B C D:ℝ), True by
      --> this : ∀ (f1 f2 f3 f4 f5 f6 g1 g2 : ℕ → ℝ) (A B C D : ℝ), True  ⊢ (long)
      generalize range (nc m)=s
      --> s : Finset ℕ  ⊢ (long)
      induction s using Finset.induction with
      | empty => simp; /-> ⊢ (1 - t) * (Kz m j * (c a z - x a) ^ 2) + t * (Kz m j * (c a z - x a) ^ 2) = Kz m j * (c a z - x a) ^ 2 -/ ring
      --> b : ℕ;  hb : b ∉ s  ⊢ (long)
      | insert b s hb ih => simp only [Finset.sum_insert hb]; push_cast at ih ⊢; linear_combination ih
    simp
  have T := psd2 (((fct F 16).2 m hm).elim ((fct F 16).1 m) id) fun j a => zav (c a) j
  --> T : 0 ≤ ∑ i ∈ range (nz + 1), ∑ k ∈ range (nz + 1), Q (nc m) (fun a b => A3 m i a k b) (fun a => zav (c a) i) fun a => zav (c a) k
  simp only [A3,Q_add,sum_add_distrib] at T
  have S := sum_le_sum S
  --> S : ∑ i ∈ range (nz + 1), ((∑ a ∈ range (nc m), pz m i * ∫ (x : ℝ) in zg i..zg (i + 1), d a x ^ 2) + Q (nc m) (fun a b => hz i * ((Mc m i a b + Mc m (i + 1) a b) / 2 - Tc m i a b)) (fun a => zav (c a) i) fun a => zav (c a) i) ≤ ∑ i ∈ range (nz + 1), ∫ (z : ℝ) in zg i..zg (i + 1), V z
  rw [sum_add_distrib,Finset.sum_comm] at S
  --> S : ((∑ y ∈ range (nc m), ∑ x ∈ range (nz + 1), pz m x * ∫ (x : ℝ) in zg x..zg (x + 1), d y x ^ 2) + ∑ x ∈ range (nz + 1), Q (nc m) (fun a b => hz x * ((Mc m x a b + Mc m (x + 1) a b) / 2 - Tc m x a b)) (fun a => zav (c a) x) fun a => zav (c a) x) ≤ …
  refine T.trans (add_le_add (le_trans (add_le_add (le_trans (le_of_eq ?_) (sum_le_sum fun a _ => K a)) (le_of_eq ?_)) S) (le_of_eq ?_))
  --> ⊢ (∑ x ∈ range (nz + 1), ∑ x_1 ∈ range (nz + 1), Q (nc m) (fun i k => if i = k then (if x = x_1 then (if x < nz then kz m x else 0) + if x = 0 then 0 else kz m (x - 1) else 0) - if x + 1 = x_1 then 2 * kz m x else 0 else 0) (fun a => zav (c a) x) fun a => zav (c a) x_1) = ∑ i ∈ range (nc m), ∑ i_1 ∈ range nz, 1 / (hz i_1 / 2 / pz m i_1 + hz (i_1 + 1) / 2 / pz m (i_1 + 1)) * (zav (c i) (i_1 + 1) - zav (c i) i_1) ^ 2
  · unfold Q; rw [Finset.sum_comm_cycle]; scg a ha
    --> a : ℕ;  ha : a ∈ range (nc m)
    --> ⊢ ∑ x ∈ range (nz + 1), ∑ y ∈ range (nz + 1), ∑ k ∈ range (nc m), (fun a => zav (c a) x) a * (fun i k => if i = k then (if x = y then … else 0) - if x + 1 = y then 2 * kz m x else 0 else 0) a k * (fun a => zav (c a) y) k = ∑ i ∈ range nz, 1 / (hz i / 2 / pz m i + hz (i + 1) / 2 / pz m (i + 1)) * (zav (c a) (i + 1) - zav (c a) i) ^ 2
    refine Eq.trans ?_ (Q_tri nz (zav (c a)) (kz m)); unfold Q; scg i h; scg k h; /-> i : ℕ;  h✝ : i ∈ range (nz + 1);  k : ℕ;  h : k ∈ range (nz + 1)  ⊢ (long) -/ simp [mem_range.1 ha]
  --> ⊢ (∑ x ∈ range (nz + 1), ∑ x_1 ∈ range (nz + 1), Q (nc m) (fun i k => if x = x_1 then hz x * ((Mc m x i k + Mc m (x + 1) i k) / 2 - Tc m x i k) else 0) (fun a => zav (c a) x) fun a => zav (c a) x_1) = ∑ x ∈ range (nz + 1), Q (nc m) (fun a b => hz x * ((Mc m x a b + Mc m (x + 1) a b) / 2 - Tc m x a b)) (fun a => zav (c a) x) fun a => zav (c a) x
  · scg i h; /-> i : ℕ;  h : i ∈ range (nz + 1)  ⊢ (∑ x ∈ range (nz + 1), Q (nc m) (fun i_1 k => if i = x then hz i * ((Mc m i i_1 k + Mc m (i + 1) i_1 k) / 2 - Tc m i i_1 k) else 0) (fun a => zav (c a) i) fun a => zav (c a) x) = Q (nc m) (fun a b => hz i * ((Mc m i a b + Mc m (i + 1) a b) / 2 - Tc m i a b)) (fun a => zav (c a) i) fun a => zav (c a) i -/ rw [Finset.sum_eq_single_of_mem i h] <;> simp +contextual [Q,Ne.symm]
  --> ⊢ (∑ x ∈ range (nz + 1), ∑ x_1 ∈ range (nz + 1), Q (nc m) (fun i k => ∑ l ∈ range (nl m), Gc m l x i * Gc m l x_1 k) (fun a => zav (c a) x) fun a => zav (c a) x_1) = …
  · simp only [Q_sum,Q_one]; rw [Finset.sum_comm_cycle]; scg l h; /-> l : ℕ;  h : l ∈ range (nl m)  ⊢ ∑ x ∈ range (nz + 1), ∑ y ∈ range (nz + 1), (∑ i ∈ range (nc m), Gc m l x i * zav (c i) x) * ∑ i ∈ range (nc m), Gc m l y i * zav (c i) y = … -/ rw [sq,Finset.sum_mul_sum]
lemma dpar {E:Type} [NormedAddCommGroup E] [NormedSpace ℝ E] {f d:ℝ→ℝ→E} (cf:Continuous fun p:ℝ×ℝ => f p.1 p.2) (cd:Continuous fun p:ℝ×ℝ => d p.1 p.2)
    (h:∀ x t, HasDerivAt (f · t) (d x t) x) (a b x:ℝ) : HasDerivAt (fun x => ∫ t in a..b, f x t) (∫ t in a..b, d x t) x := by
  obtain ⟨C,k⟩ := ((isCompact_closedBall x 1).prod (isCompact_uIcc (a:=a) (b:=b))).exists_bound_of_continuousOn cd.continuousOn
  --> C : ℝ;  k : ∀ x_1 ∈ Metric.closedBall x 1 ×ˢ Set.uIcc a b, ‖d x_1.1 x_1.2‖ ≤ C
  exact (intervalIntegral.hasDerivAt_integral_of_dominated_loc_of_deriv_le (F:=f) (F':=d) (bound:=fun _ => C) (Metric.closedBall_mem_nhds x one_pos) (.of_forall fun y => (cf.comp (.prodMk_right y)).aestronglyMeasurable) ((cf.comp (.prodMk_right x)).intervalIntegrable _ _) (cd.comp (.prodMk_right x)).aestronglyMeasurable (.of_forall fun t ht y hy => k (y,t) ⟨hy,Set.uIoc_subset_uIcc ht⟩) (by iint) (.of_forall fun t _ y _ => h y t)).2
lemma sector (F:Facts) (h:Pot P) (hm:m<33) (hL:1≤L) (L1:-L≤zg 0) (L2:zg (nz+1)≤L) (f a d:ℝ→ℝ→ℝ)
    (cf:Continuous fun p:ℝ×ℝ => f p.1 p.2) (ca:Continuous fun p:ℝ×ℝ => a p.1 p.2) (cd:Continuous fun p:ℝ×ℝ => d p.1 p.2)
    (R:∀ z, Rl m (f z) (a z)) (D:∀ z r, HasDerivAt (f · r) (d z r) z) :
    0≤(∫ z in -L..L, ((∫ r in (0:ℝ)..L, r*(a z r^2/2+P r z*f z r^2))+1/2*∫ r in (0:ℝ)..L, r*d z r^2))+
      ∑ l∈range (nl m), (∑ j∈range (nz+1), ∑ i∈range (nw m+1), gco m l j i*∫ z in zg j..zg (j+1), ∫ r in rg (i0 m+i)..rg (i0 m+i+1), r*ph m r*f z r)^2 := by
  have cP := h.c
  --> cP : Continuous fun p => P p.1 p.2
  set V := fun z => (∫ r in (0:ℝ)..L, r*(a z r^2/2+P r z*f z r^2))+1/2*∫ r in (0:ℝ)..L, r*d z r^2
  --> ⊢ 0 ≤ intervalIntegral V (-L) L volume + …
  have cV : Continuous V := by unfold V; /-> ⊢ Continuous fun z => (∫ (r : ℝ) in 0..L, r * (a z r ^ 2 / 2 + P r z * f z r ^ 2)) + 1 / 2 * ∫ (r : ℝ) in 0..L, r * d z r ^ 2 -/ fun_prop
  have O z (o:z≤zg 0 ∨ zg (nz+1)<z) : 0≤V z := add_nonneg (inn0 (by linarith) fun r hr => by have := h.out r hr.1 z (.inr o); have := hr.1; positivity) (mul_nonneg (by simp) (inn0 (by linarith) fun r hr => by have := hr.1; /-> z : ℝ;  o : z ≤ zg 0 ∨ zg (nz + 1) < z;  r : ℝ;  hr : r ∈ Ioc 0 L;  this : 0 < r  ⊢ 0 ≤ r * d z r ^ 2 -/ positivity))
  refine (stage2 F hm (fun a z => ch m (f z) a) (fun a z => ch m (d z) a) (by intro; unfold ch av; /-> ⊢ Continuous fun z => ∑ i ∈ range (nw m + 1), Ec m a✝ i * ((∫ (r : ℝ) in rg (i0 m + i)..rg (i0 m + i + 1), r * ph m r * d z r) / Wr m (i0 m + i)) -/ fun_prop)
    (fun a z => HasDerivAt.fun_sum fun i _ => ((dpar (by fun_prop) (by fun_prop) (fun z r => (D z r).const_mul (r*ph m r)) _ _ z).div_const _).const_mul _) cV
    fun j hj z hz => add_le_add (stage1 F h hm (R z) hL hj hz) (by gcongr; exact bessel F hm (by fun_prop) hL)).trans (add_le_add ?_ (le_of_eq ?_))
  --> ⊢ ∑ j ∈ range (nz + 1), ∫ (z : ℝ) in zg j..zg (j + 1), V z ≤ intervalIntegral V (-L) L volume
  · rw [splitI cV (-L) L zg (nz+1)]; /-> ⊢ … ≤ ((∫ (x : ℝ) in -L..zg 0, V x) + ∑ i ∈ range (nz + 1), ∫ (x : ℝ) in zg i..zg (i + 1), V x) + ∫ (x : ℝ) in zg (nz + 1)..L, V x -/ linarith [inn0 L1 fun z hz => O z (.inl hz.2),inn0 L2 fun z hz => O z (.inr hz.1)]
  --> ⊢ ∑ l ∈ range (nl m), (∑ j ∈ range (nz + 1), ∑ a ∈ range (nc m), Gc m l j a * zav (fun z => ch m (f z) a) j) ^ 2 = …
  scg l h; congr 1; scg j h
  --> l : ℕ;  h✝ : l ∈ range (nl m);  j : ℕ;  h : j ∈ range (nz + 1)
  --> ⊢ ∑ a ∈ range (nc m), Gc m l j a * zav (fun z => ch m (f z) a) j = ∑ i ∈ range (nw m + 1), gco m l j i * ∫ (z : ℝ) in zg j..zg (j + 1), ∫ (r : ℝ) in rg (i0 m + i)..rg (i0 m + i + 1), r * ph m r * f z r
  simp only [gco,Finset.sum_div,sum_mul]; rw [Finset.sum_comm]; scg a h
  --> ca : Continuous fun p => a✝ p.1 p.2;  R : ∀ (z : ℝ), Rl (↑m) (f z) (a✝ z);  a : ℕ
  --> h : a ∈ range (nc m)
  --> ⊢ … = ∑ x ∈ range (nw m + 1), Gc m l j a * Ec m a x / (hz j * Wr m (i0 m + x)) * ∫ (z : ℝ) in zg j..zg (j + 1), ∫ (r : ℝ) in rg (i0 m + x)..rg (i0 m + x + 1), r * ph m r * f z r
  simp only [zav,ch,av]; rw [intervalIntegral.integral_finset_sum fun _ _ => by iint,Finset.sum_div,mul_sum]
  --> ⊢ ∑ i ∈ range (nw m + 1), Gc m l j a * ((∫ (x : ℝ) in zg j..zg (j + 1), Ec m a i * ((∫ (r : ℝ) in rg (i0 m + i)..rg (i0 m + i + 1), r * ph m r * f x r) / Wr m (i0 m + i))) / hz j) = …
  scg i h; rw [intervalIntegral.integral_const_mul,intervalIntegral.integral_div]; /-> i : ℕ;  h : i ∈ range (nw m + 1)  ⊢ Gc m l j a * (Ec m a i * ((∫ (x : ℝ) in zg j..zg (j + 1), ∫ (r : ℝ) in rg (i0 m + i)..rg (i0 m + i + 1), r * ph m r * f x r) / Wr m (i0 m + i)) / hz j) = Gc m l j a * Ec m a i / (hz j * Wr m (i0 m + i)) * ∫ (z : ℝ) in zg j..zg (j + 1), ∫ (r : ℝ) in rg (i0 m + i)..rg (i0 m + i + 1), r * ph m r * f z r -/ ring
end
def fc (m:ℤ) (G:ℝ→ℂ) : ℂ := ∫ t in -π..π, cis (m*t)*G t
lemma parse {G:ℝ→ℂ} (c:Continuous G) : HasSum (fun m => ‖fc m G‖^2) (2*π*∫ t in -π..π, ‖G t‖^2) := by
  have p : -π<π := by linarith [pi_pos]
  have := (hasSum_sq_fourierCoeffOn p ((memLp_two_iff_integrable_sq_norm c.aestronglyMeasurable).2 (Continuous.integrableOn_Ioc (by fun_prop)))).mul_left ((2*π)^2)
  --> this : HasSum (fun i => (2 * π) ^ 2 * ‖fourierCoeffOn p G i‖ ^ 2) ((2 * π) ^ 2 * (π - -π)⁻¹ • ∫ (x : ℝ) in -π..π, ‖G x‖ ^ 2)
  rw [←(Equiv.neg ℤ).hasSum_iff] at this
  --> this : HasSum (… ∘ ⇑(Equiv.neg ℤ)) …
  have e : π- -π=2*π := by ring
  convert! this using 1
  --> ⊢ (fun m => ‖fc m G‖ ^ 2) = (fun i => (2 * π) ^ 2 * ‖fourierCoeffOn p G i‖ ^ 2) ∘ ⇑(Equiv.neg ℤ)
  · ext m; simp only [Function.comp,Equiv.neg_apply,fourierCoeffOn_eq_integral,fourier_coe_apply,neg_neg,smul_eq_mul]
    --> m : ℤ
    --> ⊢ ‖fc m G‖ ^ 2 = (2 * π) ^ 2 * ‖(1 / (π - -π)) • ∫ (x : ℝ) in -π..π, Complex.exp (2 * ↑π * 𝕚 * ↑m * ↑x / ↑(π - -π)) * G x‖ ^ 2
    have (t:ℝ) : Complex.exp (2*π*𝕚*m*t/(2*π:ℝ))=cis (m*t) := by unfold cis; congr 1; push_cast; /-> ⊢ 2 * ↑π * 𝕚 * ↑m * ↑t / (2 * ↑π) = ↑m * ↑t * 𝕚 -/ field_simp
    simp only [e,this,norm_smul,mul_pow,norm_eq_abs,sq_abs,fc]; /-> ⊢ ‖∫ (t : ℝ) in -π..π, cis (↑m * t) * G t‖ ^ 2 = 2 ^ 2 * π ^ 2 * ((1 / (2 * π)) ^ 2 * ‖∫ (t : ℝ) in -π..π, cis (↑m * t) * G t‖ ^ 2) -/ field_simp
  --> ⊢ 2 * π * ∫ (t : ℝ) in -π..π, ‖G t‖ ^ 2 = (2 * π) ^ 2 * (π - -π)⁻¹ • ∫ (x : ℝ) in -π..π, ‖G x‖ ^ 2
  · rw [e,smul_eq_mul]; /-> ⊢ 2 * π * ∫ (t : ℝ) in -π..π, ‖G t‖ ^ 2 = (2 * π) ^ 2 * ((2 * π)⁻¹ * ∫ (x : ℝ) in -π..π, ‖G x‖ ^ 2) -/ field_simp
lemma hs_box {t b:ℤ→ℝ×ℝ→ℝ} {T B:ℝ×ℝ→ℝ} {L:ℝ} (hL:1≤L) (h:∀ p, HasSum (t · p) (T p)) (k:∀ p, HasSum (b · p) (B p)) (ct:∀ m, Continuous (t m)) (cT:Continuous T) (cB:Continuous B) (l:∀ m p, ‖t m p‖≤b m p) :
    HasSum (fun m => ∫ z in -L..L, ∫ r in (0:ℝ)..L, t m (z,r)) (∫ z in -L..L, ∫ r in (0:ℝ)..L, T (z,r)) := by
  have p : -L≤L := by linarith
  have q : 0≤L := by linarith
  simp only [←int_box (ct _) p q,←int_box cT p q]
  --> ⊢ HasSum (fun m => ∫ (p : ℝ × ℝ) in Ioc (-L) L ×ˢ Ioc 0 L, t m p) (∫ (p : ℝ × ℝ) in Ioc (-L) L ×ˢ Ioc 0 L, T p)
  refine hasSum_integral_of_dominated_convergence b (fun m => (ct m).aestronglyMeasurable) (fun m => .of_forall (l m)) (.of_forall fun p => (k p).summable) ?_ (.of_forall h)
  --> ⊢ Integrable (fun a => ∑' (n : ℤ), b n a) (volume.restrict (Ioc (-L) L ×ˢ Ioc 0 L))
  simp only [(k _).tsum_eq]; /-> ⊢ Integrable (fun a => B a) (volume.restrict (Ioc (-L) L ×ˢ Ioc 0 L)) -/ exact ib_box cB ..
def cy (z r t:ℝ) : Space := pt (r*cis t) z
@[fun_prop] lemma cy_c : Continuous fun p:ℝ×ℝ×ℝ => cy p.1 p.2.1 p.2.2 := by unfold cy; /-> ⊢ Continuous fun p => pt (↑p.2.1 * cis p.2.2) p.1 -/ fun_prop
lemma cy_eq (z r t) : cy z r t=(r*cos t)•ev 0+(r*sin t)•ev 1+z•ev 2 := by ext i; /-> i : Fin 3  ⊢ (cy z r t).ofLp i = ((r * cos t) • ev 0 + (r * sin t) • ev 1 + z • ev 2).ofLp i -/ fin_cases i <;> simp [cy,pt,ev,cis]
def Dm (f:Space→ℂ) (x:Space) : ℂ := D1 f 0 x-𝕚*D1 f 1 x
section
variable {f:Space→ℂ} {P:ℝ→ℝ→ℝ}
lemma D1_c (h:Sm f) (k) : Continuous (D1 f k) := by have := cfd h; have := h.continuous; unfold D1; /-> this✝ : Continuous (fderiv ℝ f);  this : Continuous f  ⊢ Continuous fun x => (fderiv ℝ f x) (ev k) + 𝕚 * ↑((AA x).ofLp k) * f x -/ fun_prop
lemma Dm_c (h:Sm f) : Continuous (Dm f) := by have := D1_c h; unfold Dm; /-> this : ∀ (k : Fin 3), Continuous (D1 f k)  ⊢ Continuous fun x => D1 f 0 x - 𝕚 * D1 f 1 x -/ fun_prop
lemma idz {g:Space→ℂ} (h:Sm g) (s:HasCompactSupport g) (v) : HI (fun x => fderiv ℝ g x v) 0 := by
  have := cfd h
  --> this : Continuous (fderiv ℝ g)
  have i : Integrable fun x => fderiv ℝ g x v := ib_cs s (by fun_prop) (by simp +contextual)
  refine ⟨i,?_⟩
  --> ⊢ ∫ (x : Space), (fun x => (fderiv ℝ g x) v) x = 0
  simpa using integral_mul_fderiv_eq_neg_fderiv_mul_of_integrable (μ:=volume) (f:=fun _ => (1:ℂ)) (g:=g) (v:=v) (by simp) (by simpa using i) (by simpa using h.continuous.integrable_of_hasCompactSupport s) (by simp) (fun x _ => dif h x)
lemma magn (h:Sm f) (s:HasCompactSupport f) : HI (fun x => ‖D1 f 0 x‖^2+‖D1 f 1 x‖^2-‖Dm f x‖^2-130*‖f x‖^2) 0 := by
  have h2 : ContDiff ℝ (⊤:ℕ∞) (fderiv ℝ f) := h.fderiv_right (by simp)
  have K (u v:Fin 3) (c:ℂ) : HI (fun x => conj (fderiv ℝ f x (ev u))*(fderiv ℝ f x (ev v)+c*(x u:ℝ)*f x)+conj (f x)*(fderiv ℝ (fderiv ℝ f) x (ev u) (ev v)+c*f x+c*(x u:ℝ)*fderiv ℝ f x (ev u))) 0 := by
    let l : Space→L[ℝ]ℂ := Complex.ofRealCLM.comp (EuclideanSpace.proj u)
    refine (idz (g:=fun x => Complex.conjCLE (f x)*(fderiv ℝ f x (ev v)+c*l x*f x)) ((Complex.conjCLE.contDiff.comp h).mul ((h2.clm_apply contDiff_const).add ((contDiff_const.mul l.contDiff).mul h))) (s.mono fun x => by simp +contextual) (ev u)).cg (fun x => ?_) rfl
    --> x : Space
    --> ⊢ … = (fderiv ℝ (fun x => Complex.conjCLE (f x) * ((fderiv ℝ f x) (ev v) + c * l x * f x)) x) (ev u)
    have d := (dif h x).hasFDerivAt
    --> d : HasFDerivAt f (fderiv ℝ f x) x
    have := (Complex.conjCLE.hasFDerivAt.comp x d).fun_mul (((h2.differentiable (by simp) x).hasFDerivAt.clm_apply (hasFDerivAt_const (ev v) x)).fun_add ((l.hasFDerivAt.const_mul c).fun_mul d))
    --> this : HasFDerivAt (fun i => (⇑Complex.conjCLE ∘ f) i * ((fderiv ℝ f i) (ev v) + c * l i * f i)) ((⇑Complex.conjCLE ∘ f) x • (fderiv ℝ f x ∘SL 0 + (fderiv ℝ (fderiv ℝ f) x).flip (ev v) + ((c * l x) • fderiv ℝ f x + f x • c • l)) + ((fderiv ℝ f x) (ev v) + c * l x * f x) • ↑Complex.conjCLE ∘SL fderiv ℝ f x) x
    simp only [Function.comp] at this
    --> this : HasFDerivAt (fun i => Complex.conjCLE (f i) * …) (Complex.conjCLE (f x) • … + …) x
    rw [this.fderiv]; simp [l,ev]; ring
  refine (((K 0 1 (65*𝕚)).sub (K 1 0 (-65*𝕚))).mul 𝕚).re.cg (fun x => ?_) (by simp)
  --> x : Space  ⊢ (long)
  rw [(h.contDiffAt (x:=x)).isSymmSndFDerivAt (by simp; exact WithTop.coe_le_coe.2 le_top) (ev 0) (ev 1)]
  simp only [Complex.sq_norm,Complex.normSq_apply]; simp [Dm,D1,AA]; ring
def F0 (f:Space→ℂ) (m:ℤ) (z r:ℝ) := fc m fun t => f (cy z r t)
def Fa (f:Space→ℂ) (m:ℤ) (z r:ℝ) := fc m fun t => cis t*Dm f (cy z r t)
lemma F0_c (h:Continuous f) (m) : Continuous fun p:ℝ×ℝ => F0 f m p.1 p.2 := by unfold F0 fc; /-> ⊢ Continuous fun p => ∫ (t : ℝ) in -π..π, cis (↑m * t) * (fun t => f (cy p.1 p.2 t)) t -/ fun_prop
lemma Fa_c (h:Sm f) (m) : Continuous fun p:ℝ×ℝ => Fa f m p.1 p.2 := by have := Dm_c h; unfold Fa fc; /-> this : Continuous (Dm f)  ⊢ Continuous fun p => ∫ (t : ℝ) in -π..π, cis (↑m * t) * (fun t => cis t * Dm f (cy p.1 p.2 t)) t -/ fun_prop
lemma hcy (h:Sm f) {a b c:ℝ→ℝ} {A B C x} (p:HasDerivAt a A x) (q:HasDerivAt b B x) (r:HasDerivAt c C x) :
    HasDerivAt (fun x => f (a x•ev 0+b x•ev 1+c x•ev 2)) (fderiv ℝ f (a x•ev 0+b x•ev 1+c x•ev 2) (A•ev 0+B•ev 1+C•ev 2)) x :=
  (dif h _).hasFDerivAt.comp_hasDerivAt x (((p.smul_const (ev 0)).fun_add (q.smul_const (ev 1))).fun_add (r.smul_const (ev 2)))
lemma F0_z (h:Sm f) (m z r) : HasDerivAt (F0 f m · r) (F0 (D1 f 2) m z r) z := by
  have := h.continuous; have := D1_c h 2
  --> this✝ : Continuous f;  this : Continuous (D1 f 2)
  refine dpar (f:=fun z t => cis (m*t)*f (cy z r t)) (d:=fun z t => cis (m*t)*D1 f 2 (cy z r t)) (by fun_prop) (by fun_prop) (fun z t => .const_mul _ ?_) _ _ z
  --> t : ℝ  ⊢ HasDerivAt (fun x => f (cy x r t)) (D1 f 2 (cy z r t)) z
  simpa [←cy_eq,D1,AA] using hcy h (hasDerivAt_const z (r*cos t)) (hasDerivAt_const z (r*sin t)) (hid z)
lemma F0_r (h:Sm f) (m:ℤ) (z) (l:ℂ→L[ℝ]ℝ) : Rl m (fun r => l (F0 f m z r)) (fun r => l (Fa f m z r)) := by
  have c := h.continuous; have := cfd h; have := Dm_c h
  --> c : Continuous f;  this✝ : Continuous (fderiv ℝ f);  this : Continuous (Dm f)
  let d (r t:ℝ) := cis (m*t)*fderiv ℝ f (cy z r t) ((1*cos t)•ev 0+(1*sin t)•ev 1+(0:ℝ)•ev 2)
  refine ⟨by unfold F0 fc; fun_prop,by unfold Fa fc; fun_prop,fun r => l (∫ t in -π..π, d r t),fun r => ⟨l.hasFDerivAt.comp_hasDerivAt r ?_,?_⟩⟩
  --> r : ℝ  ⊢ HasDerivAt (F0 f m z) (∫ (t : ℝ) in -π..π, d r t) r
  · refine dpar (f:=fun r t => cis (m*t)*f (cy z r t)) (d:=d) (by fun_prop) (by unfold d; fun_prop) (fun r t => .const_mul _ ?_) _ _ r
    --> t : ℝ
    --> ⊢ HasDerivAt (fun x => f (cy z x t)) ((fderiv ℝ f (cy z r t)) ((1 * cos t) • ev 0 + (1 * sin t) • ev 1 + 0 • ev 2)) r
    simpa only [←cy_eq] using hcy h ((hid r).mul_const (cos t)) ((hid r).mul_const (sin t)) (hasDerivAt_const r z)
  --> r : ℝ
  --> ⊢ r * (fun r => l (∫ (t : ℝ) in -π..π, d r t)) r = r * (fun r => l (Fa f m z r)) r + (↑m - 65 * r ^ 2) * (fun r => l (F0 f m z r)) r
  suffices r•(∫ t in -π..π, d r t)=r•Fa f m z r+(m-65*r^2)•F0 f m z r by simpa only [map_add,map_smul,smul_eq_mul] using congrArg l this
  simp only [Fa,F0,fc,←intervalIntegral.integral_smul]
  --> ⊢ ∫ (x : ℝ) in -π..π, r • d r x = (∫ (x : ℝ) in -π..π, r • (cis (↑m * x) * (cis x * Dm f (cy z r x)))) + ∫ (x : ℝ) in -π..π, (↑m - 65 * r ^ 2) • (cis (↑m * x) * f (cy z r x))
  rw [←sub_eq_zero,←intervalIntegral.integral_add (by iint) (by iint),←intervalIntegral.integral_sub (by unfold d; iint) (by iint),
    intervalIntegral.integral_eq_sub_of_hasDerivAt (f:=fun t => 𝕚*(cis (m*t)*f (cy z r t))) (fun t _ => ?_) (by unfold d; /-> ⊢ IntervalIntegrable (fun x => r • (cis (↑m * x) * (fderiv ℝ f (cy z r x)) ((1 * cos x) • ev 0 + (1 * sin x) • ev 1 + 0 • ev 2)) - (… + …)) volume (-π) π -/ iint)]
  --> ⊢ 𝕚 * (cis (↑m * π) * f (cy z r π)) - 𝕚 * (cis (↑m * -π) * f (cy z r (-π))) = 0
  · have : cis (m* -π)=cis (m*π) := Complex.exp_eq_exp_iff_exists_int.2 ⟨-m,by push_cast; /-> ⊢ ↑m * -↑π * 𝕚 = ↑m * ↑π * 𝕚 + -↑m * (2 * ↑π * 𝕚) -/ ring⟩
    rw [this]; /-> ⊢ 𝕚 * (cis (↑m * π) * f (cy z r π)) - 𝕚 * (cis (↑m * π) * f (cy z r (-π))) = 0 -/ simp [cy_eq]
  --> t : ℝ;  x✝ : t ∈ Set.uIcc (-π) π
  --> ⊢ HasDerivAt (fun t => 𝕚 * (cis (↑m * t) * f (cy z r t))) (r • d r t - (r • (cis (↑m * t) * (cis t * Dm f (cy z r t))) + (↑m - 65 * r ^ 2) • (cis (↑m * t) * f (cy z r t)))) t
  have a := hcy h ((hasDerivAt_cos t).const_mul r) ((hasDerivAt_sin t).const_mul r) (hasDerivAt_const t z)
  --> a : HasDerivAt (fun x => f ((r * cos x) • ev 0 + (r * sin x) • ev 1 + z • ev 2)) ((fderiv ℝ f ((r * cos t) • ev 0 + (r * sin t) • ev 1 + z • ev 2)) ((r * -sin t) • ev 0 + (r * cos t) • ev 1 + 0 • ev 2)) t
  simp only [←cy_eq] at a
  --> a : HasDerivAt (fun x => f (cy z r x)) ((fderiv ℝ f (cy z r t)) …) t
  have b : HasDerivAt (fun t:ℝ => cis (m*t)) (cis (m*t)*_) t := (((hid t).const_mul (m:ℝ)).ofReal_comp.mul_const 𝕚).cexp
  --> b : HasDerivAt (fun t => cis (↑m * t)) (cis (↑m * t) * (↑(↑m * 1) * 𝕚)) t
  refine ((b.fun_mul a).const_mul 𝕚).congr_deriv ?_
  --> ⊢ 𝕚 * (cis (↑m * t) * (↑(↑m * 1) * 𝕚) * f (cy z r t) + cis (↑m * t) * (fderiv ℝ f (cy z r t)) ((r * -sin t) • ev 0 + (r * cos t) • ev 1 + 0 • ev 2)) = r • d r t - …
  have e : cis t=Complex.cos t+Complex.sin t*𝕚 := Complex.exp_mul_I _
  have e0 : cy z r t 0=r*cos t := by simp [cy_eq,ev]
  have e1 : cy z r t 1=r*sin t := by simp [cy_eq,ev]
  simp [d,Dm,D1,AA,e,e0,e1]
  have := Complex.sin_sq_add_cos_sq t; have := Complex.I_sq; /-> this✝ : Complex.sin ↑t ^ 2 + Complex.cos ↑t ^ 2 = 1;  this : 𝕚 ^ 2 = -1  ⊢ (long) -/ grind
def Cs (m j i:ℕ) : Set Space := {x | ‖W x‖∈Ioc (rg (i0 m+i)) (rg (i0 m+i+1)) ∧ x 2∈Ioc (zg j) (zg (j+1))}
lemma Cs_HI {K:Type} [RCLike K] (F:Facts) {m j i} (hm:m<33) (hj:j∈range (nz+1)) (hi:i∈range (nw m+1)) {G:Space→K} (c:Continuous G) :
    HI ((Cs m j i).indicator G) (∫ z in zg j..zg (j+1), ∫ r in rg (i0 m+i)..rg (i0 m+i+1), r•∫ t in -π..π, G (cy z r t)) := by
  obtain ⟨-,-,-,rm,zm,rp⟩ := fct F 7
  --> rm : ∀ i < nr, rg i < rg (i + 1);  zm : ∀ j < nz + 1, zg j < zg (j + 1);  rp : ∀ i < nr + 1, 0 < rg i
  have e := ((fct F 12) m hm).1; rw [mem_range] at hi hj
  --> hj : j < nz + 1;  hi : i < nw m + 1;  e : i0 m + (nw m + 1) = nr
  have : Integrable ((Cs m j i).indicator G) := by
    refine ((c.continuousOn.integrableOn_compact (((isCompact_closedBall (0:ℂ) (rg (i0 m+i+1))).prod (isCompact_Icc (a:=zg j) (b:=zg (j+1)))).image pt_c)).mono_set fun x (hx:x∈Cs m j i) => ⟨(W x,x 2),⟨by simpa using hx.1.2,hx.2.1.le,hx.2.2⟩,?_⟩).integrable_indicator ?_
    --> x : Space;  hx : x ∈ Cs m j i  ⊢ (fun p => pt p.1 p.2) (W x, x.ofLp 2) = x
    · ext k; /-> k : Fin 3  ⊢ ((fun p => pt p.1 p.2) (W x, x.ofLp 2)).ofLp k = x.ofLp k -/ fin_cases k <;> simp [pt,W]
    --> ⊢ MeasurableSet (Cs m j i)
    · exact (measurableSet_Ioc.preimage (f:=fun x => ‖W x‖) (by fun_prop)).inter (measurableSet_Ioc.preimage (f:=fun x:Space => x 2) (by fun_prop))
  exact ⟨this,cyl_int this c (rp _ (by omega)).le (rm _ (by omega)).le (zm j hj).le fun x _ => by simp [Set.indicator,Cs]⟩
def Ph (m:ℕ) (x:Space) : ℂ := W x^m*(exp (-(65/2)*‖W x‖^2):ℝ)
@[fun_prop] lemma Ph_c (m) : Continuous (Ph m) := by unfold Ph; /-> ⊢ Continuous fun x => W x ^ m * ↑(rexp (-(65 / 2) * ‖W x‖ ^ 2)) -/ fun_prop
lemma Ph_cy (m z r t) : Ph m (cy z r t)=ph m r*cis (m*t) := by
  have : cis (m*t)=cis t^m := by simp [cis,←Complex.exp_nat_mul,mul_assoc]
  simp only [Ph,cy,W_pt,norm_mul,cis_n,mul_one,Complex.norm_real,norm_eq_abs,sq_abs,ph,this]; push_cast; /-> ⊢ (↑r * cis t) ^ m * Complex.exp (-(65 / 2) * ↑r ^ 2) = ↑r ^ m * Complex.exp (-(65 / 2) * ↑r ^ 2) * cis t ^ m -/ ring
def gg (m l:ℕ) (x:Space) : ℂ := ∑ j∈range (nz+1), ∑ i∈range (nw m+1), gco m l j i*(Cs m j i).indicator (Ph m) x
lemma gg_HI (F:Facts) {m} (hm:m<33) (l) (c:Continuous f) : HI (fun x => gg m l x*f x)
    (∑ j∈range (nz+1), ∑ i∈range (nw m+1), gco m l j i•∫ z in zg j..zg (j+1), ∫ r in rg (i0 m+i)..rg (i0 m+i+1), (r*ph m r)•F0 f m z r) := by
  refine (HI.sum _ fun j hj => HI.sum _ fun i hi => (Cs_HI F hm hj hi (G:=fun x => Ph m x*f x) (by fun_prop)).mul (gco m l j i:ℂ)).cg (fun x => ?_) ?_
  --> x : Space
  --> ⊢ gg m l x * f x = ∑ i ∈ range (nz + 1), ∑ i_1 ∈ range (nw m + 1), ↑(gco m l i i_1) * (Cs m i i_1).indicator (fun x => Ph m x * f x) x
  · simp only [gg,sum_mul,Set.indicator_mul_left,mul_assoc]
  --> ⊢ ∑ j ∈ range (nz + 1), … = ∑ i ∈ range (nz + 1), ∑ i_1 ∈ range (nw m + 1), ↑(gco m l i i_1) * ∫ (z : ℝ) in zg i..zg (i + 1), ∫ (r : ℝ) in rg (i0 m + i_1)..rg (i0 m + i_1 + 1), r • ∫ (t : ℝ) in -π..π, Ph m (cy z r t) * f (cy z r t)
  · simp [Ph_cy,F0,fc,mul_assoc]
lemma gg_sq (F:Facts) {m} (hm:m<33) (l) : HI (fun x => ‖gg m l x‖^2) (2*π*∑ j∈range (nz+1), ∑ i∈range (nw m+1), gco m l j i^2*(hz j*Wr m (i0 m+i))) := by
  obtain ⟨-,-,-,rm,zm,-⟩ := fct F 7
  --> rm : ∀ i < nr, rg i < rg (i + 1);  zm : ∀ j < nz + 1, zg j < zg (j + 1)
  have e := ((fct F 12) m hm).1
  --> e : i0 m + (nw m + 1) = nr
  refine (HI.sum _ fun j hj => HI.sum _ fun i hi => (Cs_HI F hm hj hi (G:=fun x => ‖Ph m x‖^2) (by fun_prop)).mul (gco m l j i^2)).cg (fun x => ?_) ?_
  --> x : Space
  --> ⊢ ‖gg m l x‖ ^ 2 = ∑ i ∈ range (nz + 1), ∑ i_1 ∈ range (nw m + 1), gco m l i i_1 ^ 2 * (Cs m i i_1).indicator (fun x => ‖Ph m x‖ ^ 2) x
  · rw [gg,←Finset.sum_product',←Finset.sum_product']
    --> ⊢ ‖∑ x_1 ∈ range (nz + 1) ×ˢ range (nw m + 1), ↑(gco m l x_1.1 x_1.2) * (Cs m x_1.1 x_1.2).indicator (Ph m) x‖ ^ 2 = ∑ x_1 ∈ range (nz + 1) ×ˢ range (nw m + 1), gco m l x_1.1 x_1.2 ^ 2 * (Cs m x_1.1 x_1.2).indicator (fun x => ‖Ph m x‖ ^ 2) x
    by_cases h : ∃ p∈range (nz+1) ×ˢ range (nw m+1), x∈Cs m p.1 p.2
    --> h : ∃ p ∈ range (nz + 1) ×ˢ range (nw m + 1), x ∈ Cs m p.1 p.2
    · obtain ⟨p,hp,h⟩ := h
      --> p : ℕ × ℕ;  hp : p ∈ range (nz + 1) ×ˢ range (nw m + 1);  h : x ∈ Cs m p.1 p.2
      have u {g:ℕ→ℝ} {n} (h:∀ i<n, g i<g (i+1)) {i j y} (a:y∈Ioc (g i) (g (i+1))) (b:y∈Ioc (g j) (g (j+1))) (l:i<n) : i≤j := by
        by_contra! c; /-> c : j < i  ⊢ False -/ linarith [gmono h (show j+1 ≤ i from c) l.le,a.1,b.2]
      have k q (hq:q∈range (nz+1) ×ˢ range (nw m+1)) (n:q≠p) : x∉Cs m q.1 q.2 := fun k => n (by
        --> q : ℕ × ℕ;  hq : q ∈ range (nz + 1) ×ˢ range (nw m + 1);  n : q ≠ p;  k : x ∈ Cs m q.1 q.2  ⊢ q = p
        have := u rm h.1 k.1; have := u rm k.1 h.1; have := u zm h.2 k.2; have := u zm k.2 h.2
        --> this✝² : i0 m + p.2 < nr → i0 m + p.2 ≤ i0 m + q.2
        --> this✝¹ : i0 m + q.2 < nr → i0 m + q.2 ≤ i0 m + p.2;  this✝ : p.1 < nz + 1 → p.1 ≤ q.1
        --> this : q.1 < nz + 1 → q.1 ≤ p.1
        simp only [Finset.mem_product,mem_range] at hp hq; /-> hp : p.1 < nz + 1 ∧ p.2 < nw m + 1;  hq : q.1 < nz + 1 ∧ q.2 < nw m + 1 -/ ext <;> omega)
      rw [Finset.sum_eq_single_of_mem p hp fun q a b => by simp [k q a b],Finset.sum_eq_single_of_mem p hp fun q a b => by simp [k q a b]]
      --> ⊢ ‖↑(gco m l p.1 p.2) * (Cs m p.1 p.2).indicator (Ph m) x‖ ^ 2 = gco m l p.1 p.2 ^ 2 * (Cs m p.1 p.2).indicator (fun x => ‖Ph m x‖ ^ 2) x
      simp [h,mul_pow]
    --> h : ¬∃ p ∈ range (nz + 1) ×ˢ range (nw m + 1), x ∈ Cs m p.1 p.2
    · push Not at h; rw [Finset.sum_eq_zero fun q a => by simp [h q a],Finset.sum_eq_zero fun q a => by simp [h q a]]; /-> h : ∀ p ∈ range (nz + 1) ×ˢ range (nw m + 1), x ∉ Cs m p.1 p.2  ⊢ ‖0‖ ^ 2 = 0 -/ simp
  --> ⊢ 2 * π * … = ∑ i ∈ range (nz + 1), ∑ i_1 ∈ range (nw m + 1), gco m l i i_1 ^ 2 * ∫ (z : ℝ) in zg i..zg (i + 1), ∫ (r : ℝ) in rg (i0 m + i_1)..rg (i0 m + i_1 + 1), r • ∫ (t : ℝ) in -π..π, ‖Ph m (cy z r t)‖ ^ 2
  · simp only [mul_sum]; scg j h; scg i h
    --> j : ℕ;  h✝ : j ∈ range (nz + 1);  i : ℕ;  h : i ∈ range (nw m + 1)
    --> ⊢ 2 * π * (gco m l j i ^ 2 * (hz j * Wr m (i0 m + i))) = gco m l j i ^ 2 * ∫ (z : ℝ) in zg j..zg (j + 1), ∫ (r : ℝ) in rg (i0 m + i)..rg (i0 m + i + 1), …
    simp [Ph_cy,mul_left_comm _ (π+π),←wt_ph,(Wr_J _ _).2,hz,two_mul]
def e3 (P:ℝ→ℝ→ℝ) (f:Space→ℂ) (x:Space) : ℝ := ‖Dm f x‖^2/2+P ‖W x‖ (x 2)*‖f x‖^2+‖D1 f 2 x‖^2/2
lemma onebody (F:Facts) (hP:Pot P) (h:Sm f) (s:HasCompactSupport f) :
    0≤2*π*(∫ x, (∑ k, ‖D1 f k x‖^2/2+(P ‖W x‖ (x 2)-65)*‖f x‖^2))+∑ m∈range 33, ∑ l∈range (nl m), ‖∫ x, gg m l x*f x‖^2 := by
  have c := h.continuous; have c1 := D1_c h 2; have c2 := Dm_c h; have cP := hP.c
  --> c : Continuous f;  c1 : Continuous (D1 f 2);  c2 : Continuous (Dm f)
  --> cP : Continuous fun p => P p.1 p.2
  have ce : Continuous (e3 P f) := by unfold e3; /-> ⊢ Continuous fun x => ‖Dm f x‖ ^ 2 / 2 + P ‖W x‖ (x.ofLp 2) * ‖f x‖ ^ 2 + ‖D1 f 2 x‖ ^ 2 / 2 -/ fun_prop
  have z x (a:f x=0) (b:fderiv ℝ f x=0) : e3 P f x=0 := by simp [e3,Dm,D1,a,b]
  have ie := ib_cs s ce z
  --> ie : Integrable (e3 P f) volume
  rw [(((HI.of ie).add ((magn h s).mul (1/2))).cg (g:=fun x => ∑ k, ‖D1 f k x‖^2/2+(P ‖W x‖ (x 2)-65)*‖f x‖^2) (fun x => by simp only [e3,Fin.sum_univ_three]; ring) rfl).2,mul_zero,add_zero]
  --> ⊢ 0 ≤ (2 * π * ∫ (x : Space), e3 P f x) + …
  obtain ⟨L,hL,L3⟩ := s.isBounded.subset_ball_lt (max 1 (max (-zg 0) (zg (nz+1)))) 0
  --> L : ℝ;  hL : max 1 (max (-zg 0) (zg (nz + 1))) < L;  L3 : tsupport f ⊆ Metric.ball 0 L
  simp only [max_lt_iff] at hL; obtain ⟨hL,L1,L2⟩ := hL
  --> hL : 1 < L;  L1 : -zg 0 < L;  L2 : zg (nz + 1) < L
  rw [cyl_int ie ce le_rfl (b:=L) (c:=-L) (d:=L) (by linarith) (by linarith) fun x hx => by
    --> x : Space;  hx : 0 < ‖W x‖
    --> ⊢ e3 P f x = if ‖W x‖ ∈ Ioc 0 L ∧ x.ofLp 2 ∈ Ioc (-L) L then e3 P f x else 0
    split_ifs with q; /-> q : ‖W x‖ ∈ Ioc 0 L ∧ x.ofLp 2 ∈ Ioc (-L) L  ⊢ e3 P f x = e3 P f x -/ rfl
    --> q : ¬(‖W x‖ ∈ Ioc 0 L ∧ x.ofLp 2 ∈ Ioc (-L) L)  ⊢ e3 P f x = 0
    have : x∉tsupport f := fun k => q (by
      --> k : x ∈ tsupport f  ⊢ ‖W x‖ ∈ Ioc 0 L ∧ x.ofLp 2 ∈ Ioc (-L) L
      have := mem_ball_zero_iff.1 (L3 k)
      --> this : ‖x‖ < L
      have := pow_lt_pow_left₀ this (norm_nonneg _) two_ne_zero; rw [nsq] at this
      --> this : ‖W x‖ ^ 2 + x.ofLp 2 ^ 2 < L ^ 2
      exact ⟨⟨hx,by nlinarith⟩,by nlinarith,by nlinarith⟩)
    exact z x (image_eq_zero_of_notMem_tsupport this) (fderiv_of_notMem_tsupport ℝ this)]
  --> ⊢ 0 ≤ (2 * π * ∫ (z : ℝ) in -L..L, ∫ (r : ℝ) in 0..L, r • ∫ (t : ℝ) in -π..π, e3 P f (pt (↑r * cis t) z)) + …
  have H (z r u v:ℝ) : HasSum (fun m => u*(‖Fa f m z r‖^2/2+v*‖F0 f m z r‖^2+‖F0 (D1 f 2) m z r‖^2/2)) (2*π*(u*∫ t in -π..π, (‖Dm f (cy z r t)‖^2/2+v*‖f (cy z r t)‖^2+‖D1 f 2 (cy z r t)‖^2/2))) := by
    convert! ((((parse (G:=fun t => cis t*Dm f (cy z r t)) (by fun_prop)).div_const 2).add ((parse (G:=fun t => f (cy z r t)) (by fun_prop)).mul_left v)).add ((parse (G:=fun t => D1 f 2 (cy z r t)) (by fun_prop)).div_const 2)).mul_left u using 1
    --> ⊢ 2 * π * … = u * ((2 * π * ∫ (t : ℝ) in -π..π, ‖cis t * Dm f (cy z r t)‖ ^ 2) / 2 + v * (2 * π * ∫ (t : ℝ) in -π..π, ‖f (cy z r t)‖ ^ 2) + (2 * π * ∫ (t : ℝ) in -π..π, ‖D1 f 2 (cy z r t)‖ ^ 2) / 2)
    rw [intervalIntegral.integral_add (by iint) (by iint),intervalIntegral.integral_add (by iint) (by iint)]; simp; /-> ⊢ 2 * π * (u * (((∫ (x : ℝ) in -π..π, ‖Dm f (cy z r x)‖ ^ 2) / 2 + v * ∫ (x : ℝ) in -π..π, ‖f (cy z r x)‖ ^ 2) + (∫ (x : ℝ) in -π..π, ‖D1 f 2 (cy z r x)‖ ^ 2) / 2)) = u * ((2 * π * ∫ (x : ℝ) in -π..π, ‖Dm f (cy z r x)‖ ^ 2) / 2 + v * (2 * π * ∫ (x : ℝ) in -π..π, ‖f (cy z r x)‖ ^ 2) + (2 * π * ∫ (x : ℝ) in -π..π, ‖D1 f 2 (cy z r x)‖ ^ 2) / 2) -/ ring
  have S := hs_box hL.le (fun p => H p.1 p.2 p.2 (P |p.2| p.1)) (fun p => H p.1 p.2 |p.2| |P (|p.2|) p.1|) (fun m => by unfold Fa F0 fc; fun_prop) (by fun_prop) (by fun_prop) fun m p => by
    --> m : ℤ;  p : ℝ × ℝ
    --> ⊢ ‖p.2 * (‖Fa f m p.1 p.2‖ ^ 2 / 2 + P |p.2| p.1 * ‖F0 f m p.1 p.2‖ ^ 2 + ‖F0 (D1 f 2) m p.1 p.2‖ ^ 2 / 2)‖ ≤ |p.2| * (‖Fa f m p.1 p.2‖ ^ 2 / 2 + |P |p.2| p.1| * ‖F0 f m p.1 p.2‖ ^ 2 + ‖F0 (D1 f 2) m p.1 p.2‖ ^ 2 / 2)
    rw [norm_eq_abs,abs_mul]; gcongr; refine (abs_add_three ..).trans ?_; /-> ⊢ |‖Fa f m p.1 p.2‖ ^ 2 / 2| + |P |p.2| p.1 * ‖F0 f m p.1 p.2‖ ^ 2| + |‖F0 (D1 f 2) m p.1 p.2‖ ^ 2 / 2| ≤ … + ‖F0 (D1 f 2) m p.1 p.2‖ ^ 2 / 2 -/ simp [abs_div]
  simp only [intervalIntegral.integral_const_mul] at S
  --> S : HasSum (fun m => ∫ (z : ℝ) in -L..L, ∫ (r : ℝ) in 0..L, r * (‖Fa f m z r‖ ^ 2 / 2 + P |r| z * ‖F0 f m z r‖ ^ 2 + ‖F0 (D1 f 2) m z r‖ ^ 2 / 2)) (2 * π * ∫ (x : ℝ) in -L..L, ∫ (x_1 : ℝ) in 0..L, x_1 * ∫ (t : ℝ) in -π..π, ‖Dm f (cy x x_1 t)‖ ^ 2 / 2 + P |x_1| x * ‖f (cy x x_1 t)‖ ^ 2 + ‖D1 f 2 (cy x x_1 t)‖ ^ 2 / 2)
  have S2 : HasSum (fun m:ℤ => if m∈(range 33).map Nat.castEmbedding then ∑ l∈range (nl m.toNat), ‖∫ x, gg m.toNat l x*f x‖^2 else 0) (∑ m∈range 33, ∑ l∈range (nl m), ‖∫ x, gg m l x*f x‖^2) := by
    convert! hasSum_sum_of_ne_finset_zero (L:=.unconditional ℤ) (s:=(range 33).map Nat.castEmbedding) (fun m (hm) => if_neg hm (t:=∑ l∈range (nl m.toNat), ‖∫ x, gg m.toNat l x*f x‖^2) (e:=0)) using 1
  refine ((S.add S2).nonneg fun m => ?_).trans_eq (by simp [e3,cy])
  --> m : ℤ
  --> ⊢ 0 ≤ (∫ (z : ℝ) in -L..L, ∫ (r : ℝ) in 0..L, r * (‖Fa f m z r‖ ^ 2 / 2 + P |r| z * ‖F0 f m z r‖ ^ 2 + ‖F0 (D1 f 2) m z r‖ ^ 2 / 2)) + if m ∈ Finset.map Nat.castEmbedding (range 33) then ∑ l ∈ range (nl m.toNat), ‖∫ (x : Space), gg m.toNat l x * f x‖ ^ 2 else 0
  clear S S2 H
  have d0 := F0_c c m; have d1 := F0_c c1 m; have d2 := Fa_c h m
  --> d0 : Continuous fun p => F0 f m p.1 p.2;  d1 : Continuous fun p => F0 (D1 f 2) m p.1 p.2
  --> d2 : Continuous fun p => Fa f m p.1 p.2
  let V (l:ℂ→L[ℝ]ℝ) (z:ℝ) := (∫ r in (0:ℝ)..L, r*(l (Fa f m z r)^2/2+P r z*l (F0 f m z r)^2))+1/2*∫ r in (0:ℝ)..L, r*l (F0 (D1 f 2) m z r)^2
  have cV l : Continuous (V l) := by unfold V; /-> ⊢ Continuous fun z => (∫ (r : ℝ) in 0..L, r * (l (Fa f m z r) ^ 2 / 2 + P r z * l (F0 f m z r) ^ 2)) + 1 / 2 * ∫ (r : ℝ) in 0..L, r * l (F0 (D1 f 2) m z r) ^ 2 -/ fun_prop
  have n (w:ℂ) : ‖w‖^2=Complex.reCLM w^2+Complex.imCLM w^2 := by rw [Complex.sq_norm,Complex.normSq_apply]; /-> ⊢ w.re * w.re + w.im * w.im = Complex.reCLM w ^ 2 + Complex.imCLM w ^ 2 -/ simp [sq]
  rw [intervalIntegral.integral_congr (g:=fun z => V Complex.reCLM z+V Complex.imCLM z) fun z _ => by
    --> z : ℝ;  x✝ : z ∈ Set.uIcc (-L) L  ⊢ … = (fun z => V Complex.reCLM z + V Complex.imCLM z) z
    simp only [V,←intervalIntegral.integral_const_mul]
    --> ⊢ … = ((∫ (r : ℝ) in 0..L, r * (Complex.reCLM (Fa f m z r) ^ 2 / 2 + P r z * Complex.reCLM (F0 f m z r) ^ 2)) + ∫ (x : ℝ) in 0..L, 1 / 2 * (x * Complex.reCLM (F0 (D1 f 2) m z x) ^ 2)) + ((∫ (r : ℝ) in 0..L, r * (Complex.imCLM (Fa f m z r) ^ 2 / 2 + P r z * Complex.imCLM (F0 f m z r) ^ 2)) + ∫ (x : ℝ) in 0..L, 1 / 2 * (x * Complex.imCLM (F0 (D1 f 2) m z x) ^ 2))
    iterate 3 rw [←intervalIntegral.integral_add (by iint) (by iint)]
    --> ⊢ … = ∫ (x : ℝ) in 0..L, x * (Complex.reCLM (Fa f m z x) ^ 2 / 2 + P x z * Complex.reCLM (F0 f m z x) ^ 2) + … + (x * (Complex.imCLM (Fa f m z x) ^ 2 / 2 + P x z * Complex.imCLM (F0 f m z x) ^ 2) + …)
    refine intervalIntegral.integral_congr fun r hr => ?_
    --> r : ℝ;  hr : r ∈ Set.uIcc 0 L
    --> ⊢ … = r * (Complex.reCLM (Fa f m z r) ^ 2 / 2 + P r z * Complex.reCLM (F0 f m z r) ^ 2) + 1 / 2 * (r * Complex.reCLM (F0 (D1 f 2) m z r) ^ 2) + (r * (Complex.imCLM (Fa f m z r) ^ 2 / 2 + P r z * Complex.imCLM (F0 f m z r) ^ 2) + 1 / 2 * (r * Complex.imCLM (F0 (D1 f 2) m z r) ^ 2))
    rw [Set.uIcc_of_le (by linarith)] at hr; simp only [n,abs_of_nonneg hr.1]; /-> hr : r ∈ Icc 0 L  ⊢ (long) -/ ring,
    intervalIntegral.integral_add ((cV _).intervalIntegrable _ _) ((cV _).intervalIntegrable _ _)]
  --> ⊢ 0 ≤ ((∫ (x : ℝ) in -L..L, V Complex.reCLM x) + ∫ (x : ℝ) in -L..L, V Complex.imCLM x) + …
  split_ifs with q
  --> q : m ∈ Finset.map Nat.castEmbedding (range 33)
  --> ⊢ 0 ≤ ((∫ (x : ℝ) in -L..L, V Complex.reCLM x) + ∫ (x : ℝ) in -L..L, V Complex.imCLM x) + ∑ l ∈ range (nl m.toNat), ‖∫ (x : Space), gg m.toNat l x * f x‖ ^ 2
  · obtain ⟨k,hk,e⟩ := Finset.mem_map.1 q
    --> k : ℕ;  hk : k ∈ range 33;  e : Nat.castEmbedding k = m
    obtain rfl : (k:ℤ)=m := e
    --> ⊢ 0 ≤ … + ∑ l ∈ range (nl (↑k).toNat), ‖∫ (x : Space), gg (↑k).toNat l x * f x‖ ^ 2
    rw [mem_range] at hk
    --> hk : k < 33
    have (l:ℂ→L[ℝ]ℝ) : 0≤(∫ z in -L..L, V l z)+∑ i∈range (nl k), l (∫ x, gg k i x*f x)^2 := by
      refine (sector F hP hk hL.le (by linarith) L2.le (fun z r => l (F0 f k z r)) (fun z r => l (Fa f k z r)) (fun z r => l (F0 (D1 f 2) k z r)) (by fun_prop) (by fun_prop) (by fun_prop) (fun z => by simpa using F0_r h k z l) (fun z r => l.hasFDerivAt.comp_hasDerivAt z (F0_z h k z r))).trans_eq ?_
      --> ⊢ (∫ (z : ℝ) in -L..L, (∫ (r : ℝ) in 0..L, r * (l (Fa f (↑k) z r) ^ 2 / 2 + P r z * l (F0 f (↑k) z r) ^ 2)) + 1 / 2 * ∫ (r : ℝ) in 0..L, r * l (F0 (D1 f 2) (↑k) z r) ^ 2) + ∑ l_1 ∈ range (nl k), (∑ j ∈ range (nz + 1), ∑ i ∈ range (nw k + 1), gco k l_1 j i * ∫ (z : ℝ) in zg j..zg (j + 1), ∫ (r : ℝ) in rg (i0 k + i)..rg (i0 k + i + 1), r * ph k r * l (F0 f (↑k) z r)) ^ 2 = …
      congr 1; scg a _h; rw [(gg_HI F hk a c).2]; simp only [map_sum,map_smul,smul_eq_mul]; congr 1; scg j _h; scg i _h
      --> a : ℕ;  _h✝¹ : a ∈ range (nl k);  j : ℕ;  _h✝ : j ∈ range (nz + 1);  i : ℕ;  _h : i ∈ range (nw k + 1)
      --> ⊢ gco k a j i * … = gco k a j i * l (∫ (z : ℝ) in zg j..zg (j + 1), ∫ (r : ℝ) in rg (i0 k + i)..rg (i0 k + i + 1), (r * ph k r) • F0 f (↑k) z r)
      rw [←l.intervalIntegral_comp_comm (by iint)]; congr 2; ext z
      --> z : ℝ  ⊢ … = l (∫ (r : ℝ) in rg (i0 k + i)..rg (i0 k + i + 1), (r * ph k r) • F0 f (↑k) z r)
      rw [←l.intervalIntegral_comp_comm (by iint)]; /-> ⊢ … = ∫ (x : ℝ) in rg (i0 k + i)..rg (i0 k + i + 1), l ((x * ph k x) • F0 f (↑k) z x) -/ simp only [map_smul,smul_eq_mul]
    simp only [Int.toNat_natCast,n,sum_add_distrib]; /-> ⊢ 0 ≤ … + (∑ x ∈ range (nl k), Complex.reCLM (∫ (x_1 : Space), gg k x x_1 * f x_1) ^ 2 + ∑ x ∈ range (nl k), Complex.imCLM (∫ (x_1 : Space), gg k x x_1 * f x_1) ^ 2) -/ linarith [this Complex.reCLM,this Complex.imCLM]
  --> q : m ∉ Finset.map Nat.castEmbedding (range 33)
  --> ⊢ 0 ≤ ((∫ (x : ℝ) in -L..L, V Complex.reCLM x) + ∫ (x : ℝ) in -L..L, V Complex.imCLM x) + 0
  have : m ≤ -1 ∨ 33 ≤ m := by by_contra! k; /-> k : -1 < m ∧ m < 33  ⊢ False -/ exact q (Finset.mem_map.2 ⟨m.toNat,by simp; omega,by simp; /-> ⊢ 0 ≤ m -/ omega⟩)
  have this l : 0≤∫ z in -L..L, V l z := inn0 (by linarith) fun z _ => add_nonneg (easy F hP z (F0_r h m z l) hL.le (by exact_mod_cast this)) (mul_nonneg (by simp) (inn0 (by linarith) fun r hr => by have := hr.1; /-> l : ℂ →L[ℝ] ℝ;  z : ℝ;  x✝ : z ∈ Ioc (-L) L;  r : ℝ;  hr : r ∈ Ioc 0 L;  this : 0 < r  ⊢ 0 ≤ r * l (F0 (D1 f 2) m z r) ^ 2 -/ positivity))
  linarith [this Complex.reCLM,this Complex.imCLM]
end
section
variable {n:ℕ} {f:Cf (n+1)→ℂ}
lemma ins_u (i:Fin (n+1)) (y z x) : Function.update (ins i z x) i y=ins i y x := by simp [ins]
lemma ins_c (i:Fin (n+1)) : Continuous fun p:Space×Cf n => ins i p.1 p.2 := Continuous.finInsertNth (A:=fun _ => Space) i continuous_fst continuous_snd
lemma ins_r (i:Fin (n+1)) (y:Space) (x:Cf (n+1)) : ins i y (fun j => x (i.succAbove j))=Function.update x i y := Fin.insertNth_removeNth (α:=fun _ => Space) i y x
lemma pauli (c:Continuous f) (s:HasCompactSupport f) (A:Anti f) (N:HI (fun x => ‖f x‖^2) 1) {g:Space→ℂ} (ig:Integrable g) {G} (hG:HI (fun x => ‖g x‖^2) G) :
    (∀ i, Integrable fun x => ‖∫ y, g y*f (ins i y x)‖^2) ∧ ∑ i, ∫ x, ‖∫ y, g y*f (ins i y x)‖^2 ≤ G := by
  obtain ⟨B,hB⟩ := s.exists_bound_of_continuous c
  --> B : ℝ;  hB : ∀ (x : Cf (n + 1)), ‖f x‖ ≤ B
  let k i x := ∫ y, g y*f (ins i y x)
  have ck i : Continuous (k i) := by
    have := ins_c i
    --> this : Continuous fun p => ins i p.1 p.2
    exact continuous_of_dominated (bound:=fun y => ‖g y‖*B) (fun x => ig.1.mul (Continuous.aestronglyMeasurable (by fun_prop))) (fun x => .of_forall fun y => by rw [norm_mul]; gcongr; apply hB) (ig.norm.mul_const B) (.of_forall fun y => by fun_prop)
  have ik i : Integrable fun x => ‖k i x‖^2 := ((ck i).norm.pow 2).integrable_of_hasCompactSupport (.intro (IsCompact.image s (f:=fun (x:Cf (n+1)) j => x (i.succAbove j)) (by fun_prop)) fun x hx => by
    --> i : Fin (n + 1);  x : Cf n;  hx : x ∉ (fun x j => x (i.succAbove j)) '' tsupport f
    --> ⊢ ((fun x => ‖k i x‖) ^ 2) x = 0
    have this y : f (ins i y x)=0 := image_eq_zero_of_notMem_tsupport fun h => hx ⟨_,h,by simp⟩
    simp [k,this])
  refine ⟨ik,?_⟩
  --> ⊢ ∑ i, ∫ (x : Cf n), ‖∫ (y : Space), g y * f (ins i y x)‖ ^ 2 ≤ G
  let C i := ∫ x, ‖k i x‖^2
  change ∑ i, C i≤G
  let u (i:Fin (n+1)) (x:Cf (n+1)) := conj (g (x i))*k i fun j => x (i.succAbove j)
  have mu i : MemLp (u i) 2 := by
    refine (memLp_two_iff_integrable_sq_norm (.mul (Complex.continuous_conj.comp_aestronglyMeasurable (ig.1.comp_quasiMeasurePreserving (Measure.quasiMeasurePreserving_eval (fun _ => volume) i))) ((ck i).comp (by fun_prop)).aestronglyMeasurable)).2 ((ib_ins i _).2 ?_)
    --> ⊢ Integrable (fun p => ‖((fun x => (starRingEnd ℂ) ((g ∘ fun x => x i) x)) * k i ∘ fun x j => x (i.succAbove j)) (ins i p.1 p.2)‖ ^ 2) (volume.prod volume)
    simpa [u,mul_pow] using hG.1.mul_prod (ik i)
  have I i {v:Cf (n+1)→ℂ} (h:MemLp v 2) (t:ℝ) (e:∀ x, ∫ y, g y*v (ins i y x)=t*k i x) : HI (fun x => conj (u i x)*v x) (t*C i:ℝ) := by
    have j : Integrable fun x => conj (u i x)*v x := (mu i).star.integrable_mul h
    refine ⟨j,?_⟩
    --> ⊢ ∫ (x : Cf (n + 1)), (fun x => (starRingEnd ℂ) (u i x) * v x) x = ↑(t * C i)
    rw [int_ins i j,←((HI.of (ik i)).mul t).C.2]; congr 1; ext x
    --> x : Cf n
    --> ⊢ ∫ (y : Space), (starRingEnd ℂ) (u i (ins i y x)) * v (ins i y x) = (fun x => ↑(t * ‖k i x‖ ^ 2)) x
    simp only [u,ins1,ins2,map_mul,Complex.conj_conj,mul_right_comm _ (conj _),integral_mul_const,e,Complex.ofReal_mul,csq]; /-> ⊢ ↑t * k i x * (starRingEnd ℂ) (k i fun j => x j) = ↑t * ((starRingEnd ℂ) (k i x) * k i x) -/ ring
  have I1 i := I i (c.memLp_of_hasCompactSupport s) 1 (by simp [k])
  --> I1 : ∀ (i : Fin (n + 1)), HI (fun x => (starRingEnd ℂ) (u i x) * f x) ↑(1 * C i)
  have I2 i j := I i (mu j) (if j=i then G else 0) fun x => by
    --> i j : Fin (n + 1);  x : Cf n
    --> ⊢ ∫ (y : Space), g y * u j (ins i y x) = ↑(if j = i then G else 0) * k i x
    split_ifs with e
    --> e : j = i  ⊢ ∫ (y : Space), g y * u j (ins i y x) = ↑G * k i x
    · subst e; /-> ⊢ ∫ (y : Space), g y * u j (ins j y x) = ↑G * k j x -/ simp only [u,ins1,ins2,←mul_assoc,integral_mul_const,mul_comm (g _) (conj _),←csq,hG.C.2]
    --> e : ¬j = i  ⊢ ∫ (y : Space), g y * u j (ins i y x) = ↑0 * k i x
    simp only [u,k,ins_r]
    --> ⊢ ∫ (y : Space), g y * ((starRingEnd ℂ) (g (ins i y x j)) * ∫ (y_1 : Space), g y_1 * f (Function.update (ins i y x) j y_1)) = ↑0 * ∫ (y : Space), g y * f (ins i y x)
    let w (y z:Space) := g y*g z*f (Function.update (ins i y x) j z)
    have a y z : w y z= -w z y := by
      simp only [w]; rw [←mul_neg,←A j i e,mul_comm (g y),←ins_u i y 0,←ins_u i z 0]; congr 2; ext1 l
      --> l : Fin (n + 1)
      --> ⊢ Function.update (Function.update (ins i 0 x) i y) j z l = (Function.update (Function.update (ins i 0 x) i z) j y ∘ ⇑(Equiv.swap j i)) l
      simp only [Function.comp,Function.update_apply,Equiv.swap_apply_def]; /-> ⊢ (if l = j then z else if l = i then y else ins i 0 x l) = if (if l = j then i else if l = i then j else l) = j then y else if (if l = j then i else if l = i then j else l) = i then z else ins i 0 x (if l = j then i else if l = i then j else l) -/ grind
    have b : ∫ y, ∫ z, w y z=∫ z, ∫ y, w y z := integral_integral_swap ((ig.mul_prod ig).mul_bdd (by have := ins_c i; exact Continuous.aestronglyMeasurable (by fun_prop)) (.of_forall fun _ => hB _))
    conv_rhs at b => enter [2,z,2,y]; rw [a]
    --> b : ∫ (y : Space) (z : Space), w y z = ∫ (z : Space) (y : Space), -w z y
    simp only [integral_neg,CharZero.eq_neg_self_iff,w,mul_assoc,integral_const_mul] at b
    --> b : ∫ (y : Space), g y * ∫ (a : Space), g a * f (Function.update (ins i y x) j a) = 0
    obtain ⟨j,rfl⟩ := Fin.exists_succAbove_eq e
    --> j : Fin n;  e : ¬i.succAbove j = i
    --> b : ∫ (y : Space), g y * ∫ (a : Space), g a * f (Function.update (ins i y x) (i.succAbove j) a) = 0
    --> ⊢ ∫ (y : Space), g y * ((starRingEnd ℂ) (g (ins i y x (i.succAbove j))) * ∫ (y_1 : Space), g y_1 * f (Function.update (ins i y x) (i.succAbove j) y_1)) = …
    simp only [ins2,mul_left_comm _ (conj _),integral_const_mul,b]; /-> ⊢ (starRingEnd ℂ) (g (x j)) * 0 = ↑0 * ∫ (y : Space), g y * f (ins i y x) -/ simp
  --> I2 : ∀ (i j : Fin (n + 1)), HI (fun x => (starRingEnd ℂ) (u i x) * u j x) ↑((if j = i then G else 0) * C i)
  have := (((HI.sum Finset.univ fun i _ => HI.sum Finset.univ fun j _ => I2 i j).re.sub ((HI.sum Finset.univ fun i _ => I1 i).re.mul (2*∑ i, C i))).add (N.mul ((∑ i, C i)^2))).nn fun x => by
    --> x : Cf (n + 1)
    --> ⊢ 0 ≤ (∑ i, ∑ i_1, (starRingEnd ℂ) (u i x) * u i_1 x).re - (2 * ∑ i, C i) * (∑ i, (starRingEnd ℂ) (u i x) * f x).re + (∑ i, C i) ^ 2 * ‖f x‖ ^ 2
    simp only [←mul_sum,←sum_mul,←map_sum]
    --> ⊢ 0 ≤ ((starRingEnd ℂ) (∑ i, u i x) * ∑ i, u i x).re - (2 * ∑ i, C i) * ((starRingEnd ℂ) (∑ i, u i x) * f x).re + (∑ i, C i) ^ 2 * ‖f x‖ ^ 2
    generalize ∑ i, u i x=z; generalize ∑ i, C i=t
    --> z : ℂ;  t : ℝ
    --> ⊢ 0 ≤ ((starRingEnd ℂ) z * z).re - 2 * t * ((starRingEnd ℂ) z * f x).re + t ^ 2 * ‖f x‖ ^ 2
    rw [Complex.sq_norm,Complex.normSq_apply]; simp; /-> ⊢ 0 ≤ z.re * z.re + z.im * z.im - 2 * t * (z.re * (f x).re + z.im * (f x).im) + t ^ 2 * ((f x).re * (f x).re + (f x).im * (f x).im) -/ nlinarith [sq_nonneg (z.re-t*(f x).re),sq_nonneg (z.im-t*(f x).im)]
  --> this : 0 ≤ (∑ i, ∑ i_1, ↑((if i_1 = i then G else 0) * C i)).re - (2 * ∑ i, C i) * (∑ i, ↑(1 * C i)).re + (∑ i, C i) ^ 2 * 1
  simp only [Complex.re_sum,Complex.ofReal_re] at this
  --> this : 0 ≤ ∑ x, ∑ x_1, (if x_1 = x then G else 0) * C x - (2 * ∑ i, C i) * ∑ x, 1 * C x + (∑ i, C i) ^ 2 * 1
  simp [←mul_sum] at this
  --> this : 0 ≤ G * ∑ i, C i - (2 * ∑ i, C i) * ∑ i, C i + (∑ i, C i) ^ 2
  nlinarith [hG.nn fun _ => by positivity]
lemma dom_cs (c:Continuous f) (s:HasCompactSupport f) {k:Cf (n+1)→ℝ} (m:Measurable k) (h:∀ g:Fin (n+1)→Space→ℂ, (∀ i, BI (g i)) → Integrable fun x:Cf (n+1) => k x*∏ i, g i (x i)) : Integrable fun x => k x*‖f x‖^2 := by
  obtain ⟨B,hB⟩ := s.exists_bound_of_continuous c
  --> B : ℝ;  hB : ∀ (x : Cf (n + 1)), ‖f x‖ ≤ B
  obtain ⟨R,hR⟩ := s.isBounded.exists_norm_le
  --> R : ℝ;  hR : ∀ x ∈ tsupport f, ‖x‖ ≤ R
  refine ((h (fun _ => (Metric.closedBall 0 R).indicator fun _ => 1) fun _ => ⟨(integrableOn_const measure_closedBall_lt_top.ne).integrable_indicator measurableSet_closedBall,_,fun x => norm_indicator_le_norm_self (fun _ => (1:ℂ)) x⟩).norm.mul_const (B^2)).mono' (Measurable.aestronglyMeasurable (by fun_prop)) (.of_forall fun x => ?_)
  --> x : Cf (n + 1)
  --> ⊢ ‖k x * ‖f x‖ ^ 2‖ ≤ ‖↑(k x) * ∏ i, (Metric.closedBall 0 R).indicator (fun x => 1) (x i)‖ * B ^ 2
  by_cases e : f x=0
  --> e : f x = 0
  · rw [e,norm_zero,zero_pow two_ne_zero,mul_zero,norm_zero]; /-> ⊢ 0 ≤ ‖↑(k x) * ∏ i, (Metric.closedBall 0 R).indicator (fun x => 1) (x i)‖ * B ^ 2 -/ positivity
  --> e : ¬f x = 0
  have this i := (norm_le_pi_norm x i).trans (hR x (subset_tsupport f e))
  --> this : ∀ (i : Fin (n + 1)), ‖x i‖ ≤ R
  simp [this]; gcongr; /-> ⊢ ‖f x‖ ≤ B -/ apply hB
lemma DN_c (h:Sm f) (i k) : Continuous (DN f i k) := by have := cfd h; have := h.continuous; unfold DN; /-> this✝ : Continuous (fderiv ℝ f);  this : Continuous f  ⊢ Continuous fun x => (fderiv ℝ f x) (Pi.single i (ev k)) + 𝕚 * ↑((AA (x i)).ofLp k) * f x -/ fun_prop
end
section
variable {n:ℕ} {f:Cf (n+1)→ℂ}
lemma manybody (F:Facts) {P} (hP:Pot P) (h:Sm f) (s:HasCompactSupport f) (A:Anti f) (N:HI (fun x => ‖f x‖^2) 1) :
    ∃ v, HI (fun x => ∑ i, (∑ k, ‖DN f i k x‖^2/2+(P ‖W (x i)‖ (x i 2)-65)*‖f x‖^2)) v ∧ -lam≤v := by
  have c := h.continuous; have := DN_c h; have := hP.c
  --> c : Continuous f;  this✝ : ∀ (i : Fin (n + 1)) (k : Fin 3), Continuous (DN f i k)
  --> this : Continuous fun p => P p.1 p.2
  have I i : Integrable fun x => ∑ k, ‖DN f i k x‖^2/2+(P ‖W (x i)‖ (x i 2)-65)*‖f x‖^2 := ib_cs s (by fun_prop) (by simp +contextual [DN])
  refine ⟨_,HI.sum _ fun i _ => .of (I i),?_⟩
  --> ⊢ -lam ≤ ∑ i, ∫ (x : Cf (n + 1)), ∑ k, ‖DN f i k x‖ ^ 2 / 2 + (P ‖W (x i)‖ ((x i).ofLp 2) - 65) * ‖f x‖ ^ 2
  have p m (hm:m∈range 33) l := pauli c s A N (by simpa using (gg_HI F (mem_range.1 hm) l (continuous_const (y:=1))).1) (gg_sq F (mem_range.1 hm) l)
  --> p : ∀ m ∈ range 33, ∀ (l : ℕ), (∀ (i : Fin (n + 1)), Integrable (fun x => ‖∫ (y : Space), gg m l y * f (ins i y x)‖ ^ 2) volume) ∧ ∑ i, ∫ (x : Cf n), ‖∫ (y : Space), gg m l y * f (ins i y x)‖ ^ 2 ≤ 2 * π * ∑ j ∈ range (nz + 1), ∑ i ∈ range (nw m + 1), gco m l j i ^ 2 * (hz j * Wr m (i0 m + i))
  have a := (HI.sum Finset.univ fun i _ => (HI.mul ⟨((ib_ins i _).1 (I i)).integral_prod_right,(int_ins i (I i)).symm⟩ (2*π)).add (HI.sum (range 33) fun m hm => HI.sum (range (nl m)) fun l _ => .of ((p m hm l).1 i))).nn fun x => sum_nonneg fun i _ => by
    --> x : Cf n;  i : Fin (n + 1);  x✝ : i ∈ Finset.univ
    --> ⊢ 0 ≤ (2 * π * ∫ (x_1 : Space), ∑ k, ‖DN f i k (ins i (x_1, x).1 (x_1, x).2)‖ ^ 2 / 2 + (P ‖W (ins i (x_1, x).1 (x_1, x).2 i)‖ ((ins i (x_1, x).1 (x_1, x).2 i).ofLp 2) - 65) * ‖f (ins i (x_1, x).1 (x_1, x).2)‖ ^ 2) + ∑ i_1 ∈ range 33, ∑ i_2 ∈ range (nl i_1), ‖∫ (y : Space), gg i_1 i_2 y * f (ins i y x)‖ ^ 2
    have := onebody (f:=fun y => f (Function.update (ins i 0 x) i y)) F hP (h.comp (contDiff_update _ _ _)) (s.comp_isClosedEmbedding (isClosedEmbedding_update _ _))
    --> this : 0 ≤ (2 * π * ∫ (x_1 : Space), ∑ k, ‖D1 (fun y => f (Function.update (ins i 0 x) i y)) k x_1‖ ^ 2 / 2 + (P ‖W x_1‖ (x_1.ofLp 2) - 65) * ‖f (Function.update (ins i 0 x) i x_1)‖ ^ 2) + ∑ m ∈ range 33, ∑ l ∈ range (nl m), ‖∫ (x_1 : Space), gg m l x_1 * f (Function.update (ins i 0 x) i x_1)‖ ^ 2
    simp only [←DN_eq h] at this
    --> this : 0 ≤ (2 * π * ∫ (x_1 : Space), ∑ x_2, ‖DN f i x_2 (Function.update (ins i 0 x) i x_1)‖ ^ 2 / 2 + …) + …
    simpa only [ins_u,ins1] using this
  --> a : 0 ≤ ∑ i, ((2 * π * ∫ (x : Cf (n + 1)), ∑ k, ‖DN f i k x‖ ^ 2 / 2 + (P ‖W (x i)‖ ((x i).ofLp 2) - 65) * ‖f x‖ ^ 2) + ∑ i_1 ∈ range 33, ∑ i_2 ∈ range (nl i_1), ∫ (x : Cf n), ‖∫ (y : Space), gg i_1 i_2 y * f (ins i y x)‖ ^ 2)
  have b := sum_le_sum fun m hm => sum_le_sum fun l (_:l∈range (nl m)) => (p m hm l).2
  --> b : ∑ i ∈ range 33, ∑ i_1 ∈ range (nl i), ∑ i_2, ∫ (x : Cf n), ‖∫ (y : Space), gg i i_1 y * f (ins i_2 y x)‖ ^ 2 ≤ ∑ i ∈ range 33, ∑ i_1 ∈ range (nl i), 2 * π * ∑ j ∈ range (nz + 1), ∑ i_2 ∈ range (nw i + 1), gco i i_1 j i_2 ^ 2 * (hz j * Wr i (i0 i + i_2))
  simp only [Finset.sum_comm (t:=(Finset.univ:Finset (Fin (n+1))))] at b; simp only [←mul_sum] at b
  --> b : ∑ y, ∑ x ∈ range 33, ∑ x_1 ∈ range (nl x), ∫ (x_2 : Cf n), ‖∫ (y_1 : Space), gg x x_1 y_1 * f (ins y y_1 x_2)‖ ^ 2 ≤ 2 * π * ∑ i ∈ range 33, ∑ i_1 ∈ range (nl i), …
  rw [sum_add_distrib,←mul_sum] at a
  --> a : 0 ≤ (2 * π * ∑ i, …) + ∑ x, ∑ i ∈ range 33, ∑ i_1 ∈ range (nl i), ∫ (x_1 : Cf n), ‖∫ (y : Space), gg i i_1 y * f (ins x y x_1)‖ ^ 2
  apply le_of_mul_le_mul_left _ two_pi_pos; unfold lam; /-> ⊢ 2 * π * -∑ m ∈ range 33, ∑ l ∈ range (nl m), ∑ j ∈ range (nz + 1), ∑ i ∈ range (nw m + 1), gco m l j i ^ 2 * (hz j * Wr m (i0 m + i)) ≤ 2 * π * … -/ linarith
lemma lower (F:Facts) (h:Sm f) (s:HasCompactSupport f) (A:Anti f) (N:∫ x, ‖f x‖^2=1) : (n+1)*(mu+65)-lam-dself/2+nuclearRepulsion nuclei ≤ ∫ x, En f x := by
  have N : HI (fun x => ‖f x‖^2) 1 := ⟨.of_integral_ne_zero (by simp [N]),N⟩
  have c := h.continuous; have := DN_c h
  --> c : Continuous f;  this : ∀ (i : Fin (n + 1)) (k : Fin 3), Continuous (DN f i k)
  obtain ⟨U,cU,O,hP⟩ := getU F
  --> U : ℝ → ℝ → ℝ;  cU : Continuous fun p => U p.1 p.2
  --> O : ∀ (n : ℕ) (x : Cf n), (∀ (a b : Fin n), b ≠ a → x a ≠ x b) → ∑ i, U ‖W (x i)‖ ((x i).ofLp 2) - dself / 2 ≤ ∑ i, ∑ j < i, 1 / ‖x i - x j‖
  --> hP : ∀ (P : ℝ → ℝ → ℝ), (Continuous fun p => P p.1 p.2) → (∀ r > 0, ∀ (z : ℝ), U r z - Nu r z - mu ≤ P r z) → Pot P
  have K : Integrable fun x => ∑ i, ∑ k, ‖DN f i k x‖^2/2 := ib_cs s (by fun_prop) (by simp +contextual [DN])
  have In i k := dom_cs c s (k:=fun x => 1/‖x i-Rn k‖) (by fun_prop) fun g hg => ib_en hg _ _
  --> In : ∀ (i : Fin (n + 1)) (k : ℕ), Integrable (fun x => 1 / ‖x i - Rn k‖ * ‖f x‖ ^ 2) volume
  have Ie := HI.sum Finset.univ fun i _ => HI.sum (Finset.Iio i) fun j hj => .of (dom_cs c s (k:=fun x => 1/‖x i-x j‖) (by fun_prop) fun g hg => ib_ee hg (Finset.mem_Iio.1 hj).ne)
  --> Ie : HI (fun x => ∑ i, ∑ i_1 < i, 1 / ‖x i - x i_1‖ * ‖f x‖ ^ 2) (∑ i, ∑ i_1 < i, ∫ (x : Cf (n + 1)), 1 / ‖x i - x i_1‖ * ‖f x‖ ^ 2)
  obtain ⟨B,hB⟩ : ∃ B, HI _ B := ⟨_,(HI.of K).add Ie⟩
  --> B : ℝ
  --> hB : HI (fun x => ∑ i, ∑ k, ‖DN f i k x‖ ^ 2 / 2 + ∑ i, ∑ i_1 < i, 1 / ‖x i - x i_1‖ * ‖f x‖ ^ 2) B
  rw [(((hB.sub ((HI.sum Finset.univ fun i _ => HI.sum (range 9) fun k _ => .of (In i k)).mul 4)).add (N.mul (nuclearRepulsion nuclei))).cg (g:=En f) (fun x => by simp only [En,coul_eq,←sum_mul]; ring) rfl).2]
  --> ⊢ … ≤ (B - 4 * ∑ i, ∑ i_1 ∈ range 9, ∫ (x : Cf (n + 1)), 1 / ‖x i - Rn i_1‖ * ‖f x‖ ^ 2) + nuclearRepulsion nuclei * 1
  let q (d:ℝ) (i k) (x:Cf (n+1)) := 1/√(‖x i-Rn k‖^2+d^2)*‖f x‖^2
  have T i k : ContinuousAt (fun d => ∫ x, q d i k x) 0 := by
    refine continuousAt_of_dominated (.of_forall fun d => Measurable.aestronglyMeasurable (by fun_prop)) (.of_forall fun d => ae_nuc.mono fun x hx => ?_) (In i k) (ae_nuc.mono fun x hx => ?_) <;> have := norm_sub_pos_iff.2 (hx i k)
    --> d : ℝ;  x : Cf (n + 1);  hx : ∀ (a : Fin (n + 1)) (k : ℕ), x a ≠ Rn k;  this : 0 < ‖x i - Rn k‖
    --> ⊢ ‖q d i k x‖ ≤ 1 / ‖x i - Rn k‖ * ‖f x‖ ^ 2
    · simp only [q]; rw [norm_of_nonneg (by positivity)]; gcongr; /-> ⊢ ‖x i - Rn k‖ ≤ √(‖x i - Rn k‖ ^ 2 + d ^ 2) -/ exact le_sqrt_of_sq_le (by simp [sq_nonneg])
    --> x : Cf (n + 1);  hx : ∀ (a : Fin (n + 1)) (k : ℕ), x a ≠ Rn k;  this : 0 < ‖x i - Rn k‖
    --> ⊢ ContinuousAt (fun x_1 => q x_1 i k x) 0
    · simp only [q]; /-> ⊢ ContinuousAt (fun x_1 => 1 / √(‖x i - Rn k‖ ^ 2 + x_1 ^ 2) * ‖f x‖ ^ 2) 0 -/ fun_prop (disch:=positivity)
  have := le_of_tendsto (b:=B-(n+1)*(mu+65)+lam+dself/2) (((tendsto_finset_sum Finset.univ fun i _ => tendsto_finset_sum (range 9) fun k _ => (T i k).tendsto).const_mul 4).mono_left (nhdsWithin_le_nhds (s:=Ioi 0))) (eventually_nhdsWithin_of_forall fun d (hd:0<d) => by
    --> d : ℝ;  hd : 0 < d
    --> ⊢ 4 * ∑ c, ∑ c_1 ∈ range 9, ∫ (x : Cf (n + 1)), q d c c_1 x ≤ B - (↑n + 1) * (mu + 65) + lam + dself / 2
    have p := hP (fun r z => U r z-4*∑ k∈range 9, 1/√(r^2+(z-zn k)^2+d^2)-mu) (by fun_prop (disch:=intros; positivity)) fun r hr z => by
      --> r : ℝ;  hr : r > 0;  z : ℝ
      --> ⊢ U r z - Nu r z - mu ≤ U r z - 4 * ∑ k ∈ range 9, 1 / √(r ^ 2 + (z - zn k) ^ 2 + d ^ 2) - mu
      simp only [Nu,mul_sum,mul_one_div]; gcongr _-∑ k∈_, 4/√?_-_; /-> x : ℕ;  a✝ : x ∈ range 9  ⊢ r ^ 2 + (z - zn x) ^ 2 ≤ r ^ 2 + (z - zn x) ^ 2 + d ^ 2 -/ simp [sq_nonneg]
    --> p : Pot fun r z => U r z - 4 * ∑ k ∈ range 9, 1 / √(r ^ 2 + (z - zn k) ^ 2 + d ^ 2) - mu
    obtain ⟨v,hv,l⟩ := manybody F p h s A N
    --> v : ℝ
    --> hv : HI (fun x => ∑ i, (∑ k, ‖DN f i k x‖ ^ 2 / 2 + (U ‖W (x i)‖ ((x i).ofLp 2) - 4 * ∑ k ∈ range 9, 1 / √(‖W (x i)‖ ^ 2 + ((x i).ofLp 2 - zn k) ^ 2 + d ^ 2) - mu - 65) * ‖f x‖ ^ 2)) v
    --> l : -lam ≤ v
    have a := (hv.add ((HI.sum Finset.univ fun i _ => HI.sum (range 9) fun k _ => .of (ib_cs (g:=q d i k) s (by unfold q; fun_prop (disch:=intros; positivity)) (by simp +contextual [q]))).mul 4)).add (N.mul ((n+1)*(mu+65)-dself/2))
    --> a : HI (fun x => ∑ i, (∑ k, ‖DN f i k x‖ ^ 2 / 2 + (U ‖W (x i)‖ ((x i).ofLp 2) - 4 * ∑ k ∈ range 9, 1 / √(‖W (x i)‖ ^ 2 + ((x i).ofLp 2 - zn k) ^ 2 + d ^ 2) - mu - 65) * ‖f x‖ ^ 2) + 4 * ∑ i, ∑ i_1 ∈ range 9, q d i i_1 x + ((↑n + 1) * (mu + 65) - dself / 2) * ‖f x‖ ^ 2) ((v + 4 * ∑ i, ∑ i_1 ∈ range 9, ∫ (x : Cf (n + 1)), q d i i_1 x) + ((↑n + 1) * (mu + 65) - dself / 2) * 1)
    have := integral_mono_ae a.1 hB.1 (ae_inj.mono fun x hx => by
      --> x : Cf (n + 1);  hx : ∀ (a b : Fin (n + 1)), b ≠ a → x a ≠ x b
      --> ⊢ (fun x => ∑ i, (∑ k, ‖DN f i k x‖ ^ 2 / 2 + (U ‖W (x i)‖ ((x i).ofLp 2) - 4 * ∑ k ∈ range 9, 1 / √(‖W (x i)‖ ^ 2 + ((x i).ofLp 2 - zn k) ^ 2 + d ^ 2) - mu - 65) * ‖f x‖ ^ 2) + 4 * ∑ i, ∑ i_1 ∈ range 9, q d i i_1 x + ((↑n + 1) * (mu + 65) - dself / 2) * ‖f x‖ ^ 2) x ≤ (fun x => ∑ i, ∑ k, ‖DN f i k x‖ ^ 2 / 2 + ∑ i, ∑ i_1 < i, 1 / ‖x i - x i_1‖ * ‖f x‖ ^ 2) x
      simp only [q,dsq,Rn,W_pt,z_pt,sub_zero,sum_add_distrib,←sum_mul,sum_sub_distrib,←mul_sum,Finset.sum_const,Finset.card_univ,Fintype.card_fin,nsmul_eq_mul]
      --> ⊢ ∑ x_1, ∑ k, ‖DN f x_1 k x‖ ^ 2 / 2 + (∑ x_1, U ‖W (x x_1)‖ ((x x_1).ofLp 2) - 4 * ∑ i, ∑ x_1 ∈ range 9, 1 / √(‖W (x i)‖ ^ 2 + ((x i).ofLp 2 - zn x_1) ^ 2 + d ^ 2) - ↑(n + 1) * mu - ↑(n + 1) * 65) * ‖f x‖ ^ 2 + 4 * ((∑ i, ∑ i_1 ∈ range 9, 1 / √(‖W (x i)‖ ^ 2 + ((x i).ofLp 2 - zn i_1) ^ 2 + d ^ 2)) * ‖f x‖ ^ 2) + … ≤ ∑ x_1, ∑ k, ‖DN f x_1 k x‖ ^ 2 / 2 + (∑ i, ∑ i_1 < i, 1 / ‖x i - x i_1‖) * ‖f x‖ ^ 2
      push_cast; /-> ⊢ ∑ x_1, ∑ k, ‖DN f x_1 k x‖ ^ 2 / 2 + (… - (↑n + 1) * mu - (↑n + 1) * 65) * ‖f x‖ ^ 2 + … + … ≤ … -/ linear_combination ‖f x‖^2*O _ x hx)
    --> this : ∫ (x : Cf (n + 1)), ∑ i, (∑ k, ‖DN f i k x‖ ^ 2 / 2 + (U ‖W (x i)‖ ((x i).ofLp 2) - 4 * ∑ k ∈ range 9, 1 / √(‖W (x i)‖ ^ 2 + ((x i).ofLp 2 - zn k) ^ 2 + d ^ 2) - mu - 65) * ‖f x‖ ^ 2) + 4 * ∑ i, ∑ i_1 ∈ range 9, q d i i_1 x + ((↑n + 1) * (mu + 65) - dself / 2) * ‖f x‖ ^ 2 ≤ ∫ (x : Cf (n + 1)), ∑ i, ∑ k, ‖DN f i k x‖ ^ 2 / 2 + ∑ i, ∑ i_1 < i, 1 / ‖x i - x i_1‖ * ‖f x‖ ^ 2
    rw [a.2,hB.2] at this; /-> this : (v + 4 * ∑ i, ∑ i_1 ∈ range 9, ∫ (x : Cf (n + 1)), q d i i_1 x) + ((↑n + 1) * (mu + 65) - dself / 2) * 1 ≤ B -/ linarith)
  --> this : 4 * ∑ c, ∑ c_1 ∈ range 9, ∫ (x : Cf (n + 1)), q 0 c c_1 x ≤ B - (↑n + 1) * (mu + 65) + lam + dself / 2
  simp only [q,zero_pow two_ne_zero,add_zero,sqrt_sq (norm_nonneg _)] at this; /-> this : 4 * ∑ x, ∑ x_1 ∈ range 9, ∫ (x_2 : Cf (n + 1)), 1 / ‖x_2 x - Rn x_1‖ * ‖f x_2‖ ^ 2 ≤ … -/ linarith
end
def ga2 (A:ℝ) (w:ℂ) : ℂ := (exp (-A*‖w‖^2):ℝ)
def mo (p q:ℕ) (A:ℝ) (w:ℂ) : ℂ := w^p*conj w^q*ga2 A w
lemma mo_int (p q) {A} (h:0<A) : ∫ w, mo p q A w=if p=q then (gm p A:ℂ) else 0 := by
  rw [polar_sep _ (fun r => ((r^(p+q+1)*exp (-A*r^2):ℝ):ℂ)) (fun t => Complex.exp ((p-q)*𝕚*t))]
  --> ⊢ (∫ (r : ℝ) in Ioi 0, ↑(r ^ (p + q + 1) * rexp (-A * r ^ 2))) * ∫ (t : ℝ) in -π..π, Complex.exp ((↑p - ↑q) * 𝕚 * ↑t) = if p = q then ↑(gm p A) else 0
  · split_ifs with e
    --> e : p = q  ⊢ … = ↑(gm p A)
    · rw [integral_complex_ofReal,←e,←two_mul,radm p h]; simp [gm]; /-> ⊢ ↑p.factorial / ↑A ^ (p + 1) / 2 * (↑π + ↑π) = ↑π * ↑p.factorial / ↑A ^ (p + 1) -/ ring
    --> e : ¬p = q
    --> ⊢ (∫ (r : ℝ) in Ioi 0, ↑(r ^ (p + q + 1) * rexp (-A * r ^ 2))) * ∫ (t : ℝ) in -π..π, Complex.exp ((↑p - ↑q) * 𝕚 * ↑t) = 0
    · rw [integral_exp_mul_complex (by simpa [sub_eq_zero] using e),(Complex.exp_eq_exp_iff_exists_int (y:=(p-q)*𝕚*(-π:ℝ))).2 ⟨p-q,by push_cast; ring⟩]; /-> ⊢ … * ((Complex.exp ((↑p - ↑q) * 𝕚 * ↑(-π)) - Complex.exp ((↑p - ↑q) * 𝕚 * ↑(-π))) / ((↑p - ↑q) * 𝕚)) = 0 -/ simp
  --> ⊢ ∀ r > 0, ∀ (t : ℝ), r • mo p q A (↑r * cis t) = ↑(r ^ (p + q + 1) * rexp (-A * r ^ 2)) * Complex.exp ((↑p - ↑q) * 𝕚 * ↑t)
  intro r _ t
  --> r : ℝ;  a✝ : r > 0;  t : ℝ
  have : Complex.exp ((p-q)*𝕚*t)=cis t^p*conj (cis t)^q := by simp [cis,←Complex.exp_conj,←Complex.exp_nat_mul,←Complex.exp_add]; /-> ⊢ Complex.exp ((↑p - ↑q) * 𝕚 * ↑t) = Complex.exp (↑p * (↑t * 𝕚) + -(↑q * (↑t * 𝕚))) -/ ring_nf
  simp only [this,mo,ga2,norm_mul,cis_n,mul_one,Complex.norm_real,norm_eq_abs,sq_abs]; simp; /-> ⊢ ↑r * ((↑r * cis t) ^ p * (↑r * (starRingEnd ℂ) (cis t)) ^ q * Complex.exp (-(↑A * ↑r ^ 2))) = ↑r ^ (p + q + 1) * Complex.exp (-(↑A * ↑r ^ 2)) * (cis t ^ p * (starRingEnd ℂ) (cis t) ^ q) -/ ring
lemma mo_HI (p q) {A} (h:0<A) : HI (mo p q A) (if p=q then (gm p A:ℂ) else 0) := by
  have i p : Integrable (mo p p A) := .of_integral_ne_zero (by rw [mo_int _ _ h,if_pos rfl]; norm_cast; unfold gm; /-> ⊢ ¬π * ↑p.factorial / A ^ (p + 1) = 0 -/ positivity)
  refine ⟨((i p).norm.add (i q).norm).mono' (Continuous.aestronglyMeasurable (by unfold mo ga2; fun_prop)) (.of_forall fun w => ?_),mo_int p q h⟩
  --> w : ℂ  ⊢ ‖mo p q A w‖ ≤ ((fun a => ‖mo p p A a‖) + fun a => ‖mo q q A a‖) w
  simp [mo,←add_mul]; gcongr; /-> ⊢ ‖w‖ ^ p * ‖w‖ ^ q ≤ ‖w‖ ^ p * ‖w‖ ^ p + ‖w‖ ^ q * ‖w‖ ^ q -/ nlinarith [sq_nonneg (‖w‖^p-‖w‖^q)]
lemma mo1 (p) {A} (h:0<A) : HI (mo p p A) (gm p A) := by simpa using mo_HI p p h
def cf (r s:ℕ) (B t:ℝ) (k:ℕ) : ℝ := if k<s+1 then r.choose k*s.choose k*(t/(B+t))^(r-k)*(t/(B+t))^(s-k)*gm k (B+t) else 0
lemma mo_cv (r s) {B t} (h:0<B) (k:0≤t) (w) : HI (fun v => mo r s B v*ga2 t (v-w)) (∑ j∈range (r+1), cf r s B t j*mo (r-j) (s-j) (B*t/(B+t)) w) := by
  have p : 0<B+t := by linarith
  have e v : ga2 B v*ga2 t (v-w)=ga2 (B+t) (v-(t/(B+t):ℝ)*w)*ga2 (B*t/(B+t)) w := by
    simp only [ga2,←Complex.ofReal_mul,←exp_add,Complex.sq_norm,Complex.normSq_apply,Complex.sub_re,Complex.sub_im,Complex.re_ofReal_mul,Complex.im_ofReal_mul]; congr 2; field_simp; /-> ⊢ (-(B * (v.re ^ 2 + v.im ^ 2)) + -(t * ((v.re - w.re) ^ 2 + (v.im - w.im) ^ 2))) * (B + t) = -((v.re * (B + t) - t * w.re) ^ 2 + (v.im * (B + t) - t * w.im) ^ 2) + -(B * t * (w.re ^ 2 + w.im ^ 2)) -/ ring
  unfold cf; generalize t/(B+t)=l at *
  --> l : ℝ;  e : ∀ (v : ℂ), ga2 B v * ga2 t (v - w) = ga2 (B + t) (v - ↑l * w) * ga2 (B * t / (B + t)) w
  --> ⊢ HI … (∑ j ∈ range (r + 1), ↑(if j < s + 1 then ↑(r.choose j) * ↑(s.choose j) * l ^ (r - j) * l ^ (s - j) * gm j (B + t) else 0) * …)
  refine ((HI.sum (range (r+1)) fun i _ => HI.sum (range (s+1)) fun j _ => (mo_HI i j p).mul (r.choose i*s.choose j*(l*w)^(r-i)*conj (l*w)^(s-j)*ga2 (B*t/(B+t)) w)).sh (l*w)).cg (fun v => ?_) ?_
  --> v : ℂ
  --> ⊢ mo r s B v * ga2 t (v - w) = ∑ i ∈ range (r + 1), ∑ i_1 ∈ range (s + 1), ↑(r.choose i) * ↑(s.choose i_1) * (↑l * w) ^ (r - i) * (starRingEnd ℂ) (↑l * w) ^ (s - i_1) * ga2 (B * t / (B + t)) w * mo i i_1 (B + t) (v - ↑l * w)
  · rw [mo,mul_assoc,e]; obtain ⟨u,rfl⟩ : ∃ u, v=u+l*w := ⟨v-l*w,by ring⟩
    --> ⊢ (u + ↑l * w) ^ r * (starRingEnd ℂ) (u + ↑l * w) ^ s * (ga2 (B + t) (u + ↑l * w - ↑l * w) * ga2 (B * t / (B + t)) w) = ∑ i ∈ range (r + 1), ∑ i_1 ∈ range (s + 1), … * mo i i_1 (B + t) (u + ↑l * w - ↑l * w)
    rw [add_sub_cancel_right,map_add,add_pow,add_pow,Finset.sum_mul_sum]; simp only [sum_mul,mo]; scg i h; scg j h; /-> i : ℕ;  h✝ : i ∈ range (r + 1);  j : ℕ;  h : j ∈ range (s + 1)  ⊢ u ^ i * (↑l * w) ^ (r - i) * ↑(r.choose i) * ((starRingEnd ℂ) u ^ j * (starRingEnd ℂ) (↑l * w) ^ (s - j) * ↑(s.choose j)) * (ga2 (B + t) u * ga2 (B * t / (B + t)) w) = ↑(r.choose i) * ↑(s.choose j) * (↑l * w) ^ (r - i) * (starRingEnd ℂ) (↑l * w) ^ (s - j) * ga2 (B * t / (B + t)) w * (u ^ i * (starRingEnd ℂ) u ^ j * ga2 (B + t) u) -/ ring
  --> ⊢ ∑ j ∈ range (r + 1), … = ∑ i ∈ range (r + 1), ∑ i_1 ∈ range (s + 1), ↑(r.choose i) * ↑(s.choose i_1) * (↑l * w) ^ (r - i) * (starRingEnd ℂ) (↑l * w) ^ (s - i_1) * ga2 (B * t / (B + t)) w * if i = i_1 then ↑(gm i (B + t)) else 0
  · scg i h; simp only [mul_ite,mul_zero,Finset.sum_ite_eq,mem_range]; split_ifs <;> simp [mo]; /-> i : ℕ;  h : i ∈ range (r + 1);  h✝ : i < s + 1  ⊢ ↑(r.choose i) * ↑(s.choose i) * ↑l ^ (r - i) * ↑l ^ (s - i) * ↑(gm i (B + t)) * (w ^ (r - i) * (starRingEnd ℂ) w ^ (s - i) * ga2 (B * t / (B + t)) w) = ↑(r.choose i) * ↑(s.choose i) * (↑l * w) ^ (r - i) * (↑l * (starRingEnd ℂ) w) ^ (s - i) * ga2 (B * t / (B + t)) w * ↑(gm i (B + t)) -/ ring
def gz1 (A c z:ℝ) : ℂ := (exp (-A*(z-c)^2):ℝ)
def G3 (p q:ℕ) (A C c:ℝ) (x:Space) : ℂ := gz1 C c (x 2)*mo p q A (W x)
def kg (t:ℝ) (x:Space) : ℝ := exp (-t*‖x‖^2)
lemma kg_e (t x y) : (kg t (x-y):ℂ)=gz1 t (y 2) (x 2)*ga2 t (W x-W y) := by simp only [kg,gz1,ga2,dsq,←Complex.ofReal_mul,←exp_add]; /-> ⊢ ↑(rexp (-t * (‖W x - W y‖ ^ 2 + (x.ofLp 2 - y.ofLp 2) ^ 2))) = ↑(rexp (-t * (x.ofLp 2 - y.ofLp 2) ^ 2 + -t * ‖W x - W y‖ ^ 2)) -/ ring_nf
lemma g1c {A t:ℝ} (h:0<A) (k:0≤t) (a b:ℝ) : HI (fun x => gz1 A a x*gz1 t b x) (z1 A t (a-b)) := (g1 h k a b).C.cg (by simp [gz1]) rfl
lemma mo_mul (p q r s A B w) : mo p q A w*mo r s B w=mo (p+r) (q+s) (A+B) w := by simp only [mo,ga2,neg_add,add_mul,exp_add,Complex.ofReal_mul]; /-> ⊢ w ^ p * (starRingEnd ℂ) w ^ q * ↑(rexp (-A * ‖w‖ ^ 2)) * (w ^ r * (starRingEnd ℂ) w ^ s * ↑(rexp (-B * ‖w‖ ^ 2))) = w ^ (p + r) * (starRingEnd ℂ) w ^ (q + s) * (↑(rexp (-A * ‖w‖ ^ 2)) * ↑(rexp (-B * ‖w‖ ^ 2))) -/ ring
def T2 (K:Space→ℝ) (f g:Space→ℂ) (v:ℂ) := ∃ h:Space→ℂ, (∀ x, HI (fun y => K (y-x)*g y) (h x)) ∧ HI (fun x => f x*h x) v
section
variable {K:Space→ℝ} {f g:Space→ℂ} {v:ℂ}
lemma T2.lin {ι:Type} (s:Finset ι) {K:ι→Space→ℝ} {v:ι→ℂ} (c:ι→ℝ) (h:∀ i∈s, T2 (K i) f g (v i)) : T2 (fun x => ∑ i∈s, c i*K i x) f g (∑ i∈s, c i*v i) := by
  choose! H a b using h
  --> H : ι → Space → ℂ;  a : ∀ i ∈ s, ∀ (x : Space), HI (fun y => ↑(K i (y - x)) * g y) (H i x)
  --> b : ∀ i ∈ s, HI (fun x => f x * H i x) (v i)
  exact ⟨_,fun x => (HI.sum s fun i hi => (a i hi x).mul (c i:ℂ)).cg (by simp [sum_mul,mul_assoc]) rfl,(HI.sum s fun i hi => (b i hi).mul (c i:ℂ)).cg (by simp [mul_sum,mul_left_comm]) rfl⟩
lemma T2.sumr {ι:Type} (s:Finset ι) {g:ι→Space→ℂ} {v:ι→ℂ} (c:ι→ℝ) (h:∀ i∈s, T2 K f (g i) (v i)) : T2 K f (fun x => ∑ i∈s, c i*g i x) (∑ i∈s, c i*v i) := by
  choose! H a b using h
  --> H : ι → Space → ℂ;  a : ∀ i ∈ s, ∀ (x : Space), HI (fun y => ↑(K (y - x)) * g i y) (H i x)
  --> b : ∀ i ∈ s, HI (fun x => f x * H i x) (v i)
  exact ⟨_,fun x => (HI.sum s fun i hi => (a i hi x).mul (c i:ℂ)).cg (by simp [mul_sum,mul_left_comm]) rfl,(HI.sum s fun i hi => (b i hi).mul (c i:ℂ)).cg (by simp [mul_sum,mul_left_comm]) rfl⟩
lemma T2.hi (h:T2 K f g v) : HI (fun x => f x*∫ y, K (y-x)*g y) v := by obtain ⟨H,a,b⟩ := h; /-> H : Space → ℂ;  a : ∀ (x : Space), HI (fun y => ↑(K (y - x)) * g y) (H x);  b : HI (fun x => f x * H x) v -/ simpa only [(a _).2] using b
end
lemma T2_G {p q r s:ℕ} (e:p+r=q+s) {A B t} (hA:0<A) (hB:0<B) (ht:0≤t) (c d) : T2 (kg t) (G3 p q A 500 c) (G3 r s B 500 d) (t2 p r s A B t*z2 t (c-d):ℝ) := by
  refine ⟨_,fun x => ((mo_cv r s hB ht (W x)).sep (g1c (A:=500) (by simp) ht d (x 2))).cg (fun y => by rw [kg_e,G3]; ring) rfl,?_⟩
  --> ⊢ HI (fun x => G3 p q A 500 c x * (↑(z1 500 t (d - x.ofLp 2)) * ∑ j ∈ range (r + 1), ↑(cf r s B t j) * mo (r - j) (s - j) (B * t / (B + t)) (W x))) ↑(t2 p r s A B t * z2 t (c - d))
  refine (((HI.sum (range (r+1)) fun j _ => (mo_HI (p+(r-j)) (q+(s-j)) (A:=A+B*t/(B+t)) (by positivity)).mul (cf r s B t j:ℂ)).sep ((g1c (A:=500) (t:=500*t/(500+t)) (by simp) (by positivity) c d).mul (√(π/(500+t)):ℂ)))).cg (fun x => ?_) ?_
  --> x : Space
  --> ⊢ … = ↑√(π / (500 + t)) * (gz1 500 c (x.ofLp 2) * gz1 (500 * t / (500 + t)) d (x.ofLp 2)) * ∑ i ∈ range (r + 1), ↑(cf r s B t i) * mo (p + (r - i)) (q + (s - i)) (A + B * t / (B + t)) (W x)
  · simp only [mul_sum,←mo_mul,G3,z1,gz1,Complex.ofReal_mul,sub_sq_comm d]; scg j h; /-> j : ℕ;  h : j ∈ range (r + 1)  ⊢ ↑(rexp (-500 * (x.ofLp 2 - c) ^ 2)) * mo p q A (W x) * (↑√(π / (500 + t)) * ↑(rexp (-(500 * t / (500 + t)) * (x.ofLp 2 - d) ^ 2)) * (↑(cf r s B t j) * …)) = ↑√(π / (500 + t)) * (↑(rexp (-500 * (x.ofLp 2 - c) ^ 2)) * ↑(rexp (-(500 * t / (500 + t)) * (x.ofLp 2 - d) ^ 2))) * (↑(cf r s B t j) * (mo p q A (W x) * mo (r - j) (s - j) (B * t / (B + t)) (W x))) -/ ring
  --> ⊢ ↑(t2 p r s A B t * z2 t (c - d)) = ↑√(π / (500 + t)) * ↑(z1 500 (500 * t / (500 + t)) (c - d)) * ∑ i ∈ range (r + 1), ↑(cf r s B t i) * if p + (r - i) = q + (s - i) then ↑(gm (p + (r - i)) (A + B * t / (B + t))) else 0
  · rw [mul_comm,z2,t2]; push_cast; congr 1; scg j h; rw [mem_range] at h; unfold cf; /-> j : ℕ;  h : j < r + 1  ⊢ ↑(if j < s + 1 then ↑(r.choose j) * ↑(s.choose j) * (t / (B + t)) ^ (r - j) * (t / (B + t)) ^ (s - j) * gm j (B + t) * gm (p + (r - j)) (A + B * t / (B + t)) else 0) = ↑(if j < s + 1 then ↑(r.choose j) * ↑(s.choose j) * (t / (B + t)) ^ (r - j) * (t / (B + t)) ^ (s - j) * gm j (B + t) else 0) * if p + (r - j) = q + (s - j) then ↑(gm (p + (r - j)) (A + B * t / (B + t))) else 0 -/ split_ifs <;> first | omega | simp
def bs (m:ℕ) (A c:ℝ) (x:Space) : ℂ := conj (W x)^m*(exp (-A*(x 0*x 0+x 1*x 1)-250*((x 2-c)*(x 2-c))):ℝ)
lemma W_l : ∃ l:Space→L[ℝ]ℂ, ∀ x, conj (W x)=l x := ⟨(EuclideanSpace.proj (0:Fin 3):Space→L[ℝ]ℝ).smulRight (1:ℂ)-(EuclideanSpace.proj (1:Fin 3):Space→L[ℝ]ℝ).smulRight 𝕚,by simp [W,sub_eq_add_neg]⟩
lemma bs_s (m A c) : Sm (bs m A c) := by
  obtain ⟨l,h⟩ := W_l; unfold bs; simp only [h]; /-> l : Space →L[ℝ] ℂ;  h : ∀ (x : Space), (starRingEnd ℂ) (W x) = l x  ⊢ Sm fun x => l x ^ m * ↑(rexp (-A * (x.ofLp 0 * x.ofLp 0 + x.ofLp 1 * x.ofLp 1) - 250 * ((x.ofLp 2 - c) * (x.ofLp 2 - c)))) -/ exact (l.contDiff.pow m).mul (Complex.ofRealCLM.contDiff.comp (ContDiff.exp (by fun_prop)))
lemma bs_d (m A c k x) : D1 (bs m A c) k x=(m*conj (W x)^(m-1)*conj (W (ev k))+conj (W x)^m*((-2*A*(x 0*ev k 0+x 1*ev k 1)-500*(x 2-c)*ev k 2:ℝ)+𝕚*(AA x k:ℝ)))*bs 0 A c x := by
  obtain ⟨l,h⟩ := W_l; unfold D1 bs; simp only [h]
  --> l : Space →L[ℝ] ℂ;  h : ∀ (x : Space), (starRingEnd ℂ) (W x) = l x  ⊢ (long)
  have p i : HasFDerivAt (fun x:Space => x i) _ x := (EuclideanSpace.proj i:Space→L[ℝ]ℝ).hasFDerivAt
  --> p : ∀ (i : Fin 3), HasFDerivAt (fun x => x.ofLp i) (EuclideanSpace.proj i) x  ⊢ (long)
  have := ((l.hasFDerivAt (x:=x)).pow m).fun_mul (Complex.ofRealCLM.hasFDerivAt.comp x (((((p 0).fun_mul (p 0)).fun_add ((p 1).fun_mul (p 1))).const_mul (-A)).fun_sub ((((p 2).sub_const c).fun_mul ((p 2).sub_const c)).const_mul 250)).exp)
  simp only [Function.comp,Complex.ofRealCLM_apply] at this
  rw [this.fderiv]; simp; ring
lemma bs_m (m n A B k l x) : conj (bs m A (zb k) x)*bs n B (zb l) x=oz k l*G3 m n (A+B) 500 (zs (k+l)) x := by
  have : exp (-A*(x 0*x 0+x 1*x 1)-250*((x 2-zb k)*(x 2-zb k)))*exp (-B*(x 0*x 0+x 1*x 1)-250*((x 2-zb l)*(x 2-zb l)))=oz k l*exp (-500*(x 2-zs (k+l))^2)*exp (-(A+B)*‖W x‖^2) := by
    simp only [oz,←exp_add,W_sq,zb,zs]; congr 1; push_cast; /-> ⊢ … - 250 * ((x.ofLp 2 - 52e-3 * (↑k - 73)) * (x.ofLp 2 - 52e-3 * (↑k - 73))) + (… - 250 * ((x.ofLp 2 - 52e-3 * (↑l - 73)) * (x.ofLp 2 - 52e-3 * (↑l - 73)))) = -125 * (52e-3 * (↑k - 73) - 52e-3 * (↑l - 73)) ^ 2 + -500 * (x.ofLp 2 - 26e-3 * (↑k + ↑l - 146)) ^ 2 + -(A + B) * (x.ofLp 0 ^ 2 + x.ofLp 1 ^ 2) -/ ring
  have := congrArg Complex.ofReal this; simp only [Complex.ofReal_mul] at this
  --> this : ↑(rexp …) * ↑(rexp …) = ↑(oz k l) * ↑(rexp …) * ↑(rexp (-(A + B) * ‖W x‖ ^ 2))
  simp only [bs,G3,gz1,mo,ga2,map_mul,map_pow,Complex.conj_conj,Complex.conj_ofReal]; /-> ⊢ W x ^ m * ↑(rexp (-A * (x.ofLp 0 * x.ofLp 0 + x.ofLp 1 * x.ofLp 1) - 250 * ((x.ofLp 2 - zb k) * (x.ofLp 2 - zb k)))) * ((starRingEnd ℂ) (W x) ^ n * ↑(rexp (-B * (x.ofLp 0 * x.ofLp 0 + x.ofLp 1 * x.ofLp 1) - 250 * ((x.ofLp 2 - zb l) * (x.ofLp 2 - zb l))))) = ↑(oz k l) * (↑(rexp (-500 * (x.ofLp 2 - zs (k + l)) ^ 2)) * (W x ^ m * (starRingEnd ℂ) (W x) ^ n * ↑(rexp (-(A + B) * ‖W x‖ ^ 2)))) -/ linear_combination W x^m*conj (W x)^n*this
lemma gz_HI (c) : HI (gz1 500 c) (√(π/500):ℝ) := ((g0 (A:=500) (by simp)).sh c).C
lemma gsq : HI (fun x:ℝ => x^2*exp (-500*x^2)) (√(π/500)/1000) := by
  have i : Integrable fun x:ℝ => x^2*exp (-500*x^2) := by simpa using integrable_rpow_mul_exp_neg_mul_sq (b:=500) (by simp) (s:=2) (by norm_num)
  have j := (g0 (A:=500) (by simp)).sub ((HI.of i).mul 1000)
  --> j : HI (fun x => rexp (-500 * x ^ 2) - 1000 * (x ^ 2 * rexp (-500 * x ^ 2))) (√(π / 500) - 1000 * ∫ (x : ℝ), x ^ 2 * rexp (-500 * x ^ 2))
  have := integral_eq_zero_of_hasDerivAt_of_integrable (fun x => ((hid x).fun_mul (hga 500 x)).congr_deriv (by ring)) j.1 (integrable_mul_exp_neg_mul_sq (by simp))
  --> this : ∫ (x : ℝ), rexp (-500 * x ^ 2) - 1000 * (x ^ 2 * rexp (-500 * x ^ 2)) = 0
  exact ⟨i,by linarith [j.2]⟩
lemma bs_k (m a k b l) (h:0<al m a+al m b) : HI (fun x => ∑ c, conj (D1 (bs m (al m a) (zb k)) c x)*D1 (bs m (al m b) (zb l)) c x) (km m a k b l:ℝ) := by
  unfold km; generalize al m a=A at *; generalize al m b=B at *
  --> A B : ℝ;  h : 0 < A + B
  --> ⊢ HI (fun x => ∑ c, (starRingEnd ℂ) (D1 (bs m A (zb k)) c x) * D1 (bs m B (zb l)) c x) ↑((kin m A B + gm m (A + B) * (250 * (1 - 250 * (zb k - zb l) ^ 2))) * sz k l)
  refine (((((((mo1 (m-1) h).mul (2*m^2)).sub ((mo1 m h).mul (m*(2*(A+B)+130)+250^2*(zb k-zb l)^2))).add ((mo1 (m+1) h).mul (4*A*B+4225))).sep (gz_HI (zs (k+l)))).add (((mo1 m h).sep (gsq.sh (zs (k+l))).C).mul (500^2))).mul (oz k l:ℂ)).cg (fun x => ?_) (by simp only [kin,sz]; push_cast; ring)
  --> x : Space
  --> ⊢ … = ↑(oz k l) * (gz1 500 (zs (k + l)) (x.ofLp 2) * (2 * ↑m ^ 2 * mo (m - 1) (m - 1) (A + B) (W x) - (↑m * (2 * (↑A + ↑B) + 130) + 250 ^ 2 * (↑(zb k) - ↑(zb l)) ^ 2) * mo m m (A + B) (W x) + (4 * ↑A * ↑B + 4225) * mo (m + 1) (m + 1) (A + B) (W x)) + 500 ^ 2 * (↑((x.ofLp 2 - zs (k + l)) ^ 2 * rexp (-500 * (x.ofLp 2 - zs (k + l)) ^ 2)) * mo m m (A + B) (W x)))
  simp only [bs_d,map_mul _ _ (bs _ _ _ _),mul_mul_mul_comm _ (conj (bs _ _ _ _)),bs_m,G3,mo,gz1,Complex.ofReal_mul _ (rexp _)]
  generalize exp (-500*(x 2-zs (k+l))^2)=E
  --> E : ℝ  ⊢ (long)
  rw [show zs (k+l)=(zb k+zb l)/2 by simp [zs,zb]; /-> ⊢ 26e-3 * (↑k + ↑l - 146) = (52e-3 * (↑k - 73) + 52e-3 * (↑l - 73)) / 2 -/ ring]
  have e0 : W (ev 0)=1 := by simp [W,ev]
  have e1 : W (ev 1)=𝕚 := by simp [W,ev]
  have e2 : W (ev 2)=0 := by simp [W,ev]
  have I := Complex.I_sq
  --> I : 𝕚 ^ 2 = -1  ⊢ (long)
  simp only [Fin.sum_univ_three,e0,e1,e2]
  rcases m with _|m
  · simp [ev,AA,map_ofNat,W]; grind
  · simp [ev,AA,map_ofNat,pow_succ]; generalize W x^m=u; generalize conj (W x)^m=v; simp [W]; /-> u v : ℂ  ⊢ (long) -/ grind
def IX (m:ℕ) := range (na m) ×ˢ range nb
def orb (i:ℕ) (x:Space) : ℂ := ∑ p∈IX (om i), CC i p.1 p.2*bs (om i) (al (om i) p.1) (zb p.2) x
lemma orb_s (i) : Sm (orb i) := ContDiff.sum fun _ _ => contDiff_const.mul (bs_s ..)
lemma D1_sum {ι:Type} (s:Finset ι) (c:ι→ℂ) (f:ι→Space→ℂ) (h:∀ i, Sm (f i)) (k x) : D1 (fun x => ∑ i∈s, c i*f i x) k x=∑ i∈s, c i*D1 (f i) k x := by
  rw [D1,(HasFDerivAt.fun_sum fun i _ => (dif (h i) x).hasFDerivAt.const_mul (c i)).fderiv]; simp [D1,mul_sum,←sum_add_distrib]; scg i h; /-> i : ι;  h : i ∈ s  ⊢ c i * (fderiv ℝ (f i) x) (ev k) + 𝕚 * ↑((AA x).ofLp k) * (c i * f i x) = c i * ((fderiv ℝ (f i) x) (ev k) + 𝕚 * ↑((AA x).ofLp k) * f i x) -/ ring
lemma cmul {ι:Type} (s t:Finset ι) (c d:ι→ℝ) (f g:ι→ℂ) : conj (∑ p∈s, c p*f p)*∑ q∈t, d q*g q=∑ p∈s, ∑ q∈t, (c p*d q:ℂ)*(conj (f p)*g q) := by
  rw [map_sum,Finset.sum_mul_sum]; scg p h; scg q h; simp; /-> p : ι;  h✝ : p ∈ s;  q : ι;  h : q ∈ t  ⊢ ↑(c p) * (starRingEnd ℂ) (f p) * (↑(d q) * g q) = ↑(c p) * ↑(d q) * ((starRingEnd ℂ) (f p) * g q) -/ ring
lemma al8 (F:Facts) {i a} (hi:i<36) (h:a∈range (na (om i))) : 8≤al (om i) a := (fct F 2) _ ((fct F 0) i hi).1 a (mem_range.1 h)
lemma alp (F:Facts) {i j a b} (hi:i<36) (hj:j<36) (h:a∈range (na (om i))) (k:b∈range (na (om j))) : 0<al (om i) a+al (om j) b := by linarith [al8 F hi h,al8 F hj k]
lemma mIX {m p} (h:p∈IX m) : p.1∈range (na m) := (Finset.mem_product.1 h).1
lemma orb_k (F:Facts) {i} (hi:i<36) : HI (fun x => ∑ k, ‖D1 (orb i) k x‖^2) (ekin i) := by
  refine HI.R ((HI.sum (IX (om i)) fun p hp => HI.sum (IX (om i)) fun q hq => (bs_k _ _ p.2 _ q.2 (alp F hi hi (mIX hp) (mIX hq))).mul (CC i p.1 p.2*CC i q.1 q.2:ℂ)).cg (fun x => ?_) (by simp [ekin,IX,Finset.sum_product]))
  --> x : Space
  --> ⊢ ↑(∑ k, ‖D1 (orb i) k x‖ ^ 2) = ∑ i_1 ∈ IX (om i), ∑ i_2 ∈ IX (om i), ↑(CC i i_1.1 i_1.2) * ↑(CC i i_2.1 i_2.2) * ∑ c, (starRingEnd ℂ) (D1 (bs (om i) (al (om i) i_1.1) (zb i_1.2)) c x) * D1 (bs (om i) (al (om i) i_2.1) (zb i_2.2)) c x
  unfold orb; simp only [Complex.ofReal_sum,csq,D1_sum _ _ _ fun _ => bs_s ..,cmul]; simp only [mul_sum]; /-> ⊢ ∑ x_1, ∑ p ∈ IX (om i), ∑ q ∈ IX (om i), ↑(CC i p.1 p.2) * ↑(CC i q.1 q.2) * ((starRingEnd ℂ) (D1 (bs (om i) (al (om i) p.1) (zb p.2)) x_1 x) * D1 (bs (om i) (al (om i) q.1) (zb q.2)) x_1 x) = ∑ x_1 ∈ IX (om i), ∑ x_2 ∈ IX (om i), ∑ i_1, ↑(CC i x_1.1 x_1.2) * ↑(CC i x_2.1 x_2.2) * ((starRingEnd ℂ) (D1 (bs (om i) (al (om i) x_1.1) (zb x_1.2)) i_1 x) * D1 (bs (om i) (al (om i) x_2.1) (zb x_2.2)) i_1 x) -/ exact Finset.sum_comm_cycle.symm
lemma orb_b (F:Facts) {i} (hi:i<36) (x) : ‖orb i x‖≤1000000000 := by
  refine (norm_sum_le ..).trans (le_trans ?_ ((fct F 4) i hi)); rw [←Finset.sum_product']
  --> ⊢ ∑ i_1 ∈ IX (om i), ‖↑(CC i i_1.1 i_1.2) * bs (om i) (al (om i) i_1.1) (zb i_1.2) x‖ ≤ ∑ x ∈ range (na (om i)) ×ˢ range nb, |CC i x.1 x.2|
  refine sum_le_sum fun p hp => ?_
  --> p : ℕ × ℕ;  hp : p ∈ IX (om i)
  --> ⊢ ‖↑(CC i p.1 p.2) * bs (om i) (al (om i) p.1) (zb p.2) x‖ ≤ |CC i p.1 p.2|
  rw [norm_mul,Complex.norm_real]; refine mul_le_of_le_one_right (norm_nonneg _) ?_
  --> ⊢ ‖bs (om i) (al (om i) p.1) (zb p.2) x‖ ≤ 1
  have a := al8 F hi (mIX hp); have b : (om i:ℝ)<8 := by exact_mod_cast ((fct F 0) i hi).1
  --> a : 8 ≤ al (om i) p.1
  have : ‖W x‖≤exp (‖W x‖^2) := by nlinarith [add_one_le_exp (‖W x‖^2)]
  rw [bs,norm_mul,norm_pow,Complex.norm_conj,Complex.norm_of_nonneg (exp_pos _).le]; grw [this]
  --> ⊢ rexp (‖W x‖ ^ 2) ^ om i * rexp (-al (om i) p.1 * (x.ofLp 0 * x.ofLp 0 + x.ofLp 1 * x.ofLp 1) - 250 * ((x.ofLp 2 - zb p.2) * (x.ofLp 2 - zb p.2))) ≤ 1
  rw [←exp_nat_mul,←exp_add,exp_le_one_iff,W_sq]; /-> ⊢ ↑(om i) * (x.ofLp 0 ^ 2 + x.ofLp 1 ^ 2) + … ≤ 0 -/ nlinarith [sq_nonneg (x 0),sq_nonneg (x 1),sq_nonneg (x 2-zb p.2)]
def ip (m:ℕ) (x y:ℕ→ℕ→ℝ) : ℝ := ∑ p∈IX m, ∑ q∈IX m, x p.1 p.2*y q.1 q.2*sm m p.1 p.2 q.1 q.2
lemma ip_s (m x y) : ip m x y=ip m y x := by unfold ip; rw [Finset.sum_comm]; scg p h; scg q h; simp only [sm,sz,oz,add_comm (al m p.1),sub_sq_comm (zb p.2)]; /-> p : ℕ × ℕ;  h✝ : p ∈ IX m;  q : ℕ × ℕ;  h : q ∈ IX m  ⊢ x q.1 q.2 * y p.1 p.2 * (gm m (al m q.1 + al m p.1) * (rexp (-125 * (zb q.2 - zb p.2) ^ 2) * √(π / 500))) = y p.1 p.2 * x q.1 q.2 * (gm m (al m q.1 + al m p.1) * (rexp (-125 * (zb q.2 - zb p.2) ^ 2) * √(π / 500))) -/ ring
lemma gsch (F:Facts) {m} (hm:m<8) (n) : n<no m → ∀ j≤n, ip m (YY m j) (YY m n)=if j=n then nrm m n else 0 := by
  have R x n : ∑ b∈range (na m), ∑ l∈range nb, x b l*SR m n b l=ip m x (raw m n) := by
    simp only [ip,IX,Finset.sum_product,SR,mul_sum]; iterate 4 scg a h
    --> h✝² : a✝² ∈ range (na m);  h✝¹ : a✝¹ ∈ range nb;  h✝ : a✝ ∈ range (na m);  a : ℕ;  h : a ∈ range nb
    --> ⊢ x a✝² a✝¹ * (sm m a✝² a✝¹ a✝ a * raw m n a✝ a) = x a✝² a✝¹ * raw m n a✝ a * sm m a✝² a✝¹ a✝ a
    ring
  induction n using Nat.strong_induction_on with | _ n ih =>
  --> ih : ∀ m_1 < n, m_1 < no m → ∀ j ≤ m_1, ip m (YY m j) (YY m m_1) = if j = m_1 then nrm m m_1 else 0
  intro hn
  --> hn : n < no m
  have Y a k : YY m n a k=raw m n a k-∑ j∈range n, ip m (YY m j) (raw m n)/nrm m j*YY m j a k := by rw [YY,if_pos hn]; /-> ⊢ raw m n a k - ∑ j ∈ range n, ((∑ b ∈ range (na m), ∑ l ∈ range nb, YY m j b l * SR m n b l) / ∑ b ∈ range (na m), ∑ l ∈ range nb, YY m j b l * SR m j b l) * YY m j a k = … -/ simp only [←R,nrm]
  have L x : ip m x (YY m n)=ip m x (raw m n)-∑ j∈range n, ip m (YY m j) (raw m n)/nrm m j*ip m x (YY m j) := by
    obtain ⟨c,e⟩ : ∃ c:ℕ→ℝ, ∀ j, ip m (YY m j) (raw m n)/nrm m j=c j := ⟨_,fun _ => rfl⟩
    simp only [e] at Y ⊢; simp only [ip,Y,mul_sub,sub_mul,sum_sub_distrib,mul_sum,sum_mul]; congr 1; rw [Finset.sum_comm_cycle]; iterate 3 scg a h
    --> Y : ∀ (a k : ℕ), YY m n a k = raw m n a k - ∑ x ∈ range n, c x * YY m x a k;  h✝¹ : a✝¹ ∈ range n
    --> a✝ : ℕ × ℕ;  h✝ : a✝ ∈ IX m;  a : ℕ × ℕ;  h : a ∈ IX m
    --> ⊢ x a✝.1 a✝.2 * (c a✝¹ * YY m a✝¹ a.1 a.2) * sm m a✝.1 a✝.2 a.1 a.2 = c a✝¹ * (x a✝.1 a✝.2 * YY m a✝¹ a.1 a.2 * sm m a✝.1 a✝.2 a.1 a.2)
    ring
  have O j (hj:j<n) : ip m (YY m j) (YY m n)=0 := by
    rw [L,Finset.sum_eq_single_of_mem j (mem_range.2 hj),ih j hj (by omega) j le_rfl,if_pos rfl,div_mul_cancel₀ _ ((fct F 3) m hm j (by omega)).ne',sub_self]
    --> ⊢ ∀ b ∈ range n, b ≠ j → ip m (YY m b) (raw m n) / nrm m b * ip m (YY m j) (YY m b) = 0
    intro k hk e; rw [mem_range] at hk; apply mul_eq_zero_of_right; rcases le_total j k with l|l
    --> k : ℕ;  hk : k < n;  e : k ≠ j;  l : j ≤ k  ⊢ ip m (YY m j) (YY m k) = 0
    · rw [ih k hk (by omega) j l,if_neg e.symm]
    --> k : ℕ;  hk : k < n;  e : k ≠ j;  l : k ≤ j  ⊢ ip m (YY m j) (YY m k) = 0
    · rw [ip_s,ih j hj (by omega) k l,if_neg e]
  intro j hj; split_ifs with e
  --> j : ℕ;  hj : j ≤ n;  e : j = n  ⊢ ip m (YY m j) (YY m n) = nrm m n
  · rw [e,L,nrm,R,Finset.sum_eq_zero,sub_zero]; intro k hk; /-> k : ℕ;  hk : k ∈ range n  ⊢ ip m (YY m k) (raw m n) / nrm m k * ip m (YY m n) (YY m k) = 0 -/ rw [ip_s m (YY m n),O k (mem_range.1 hk),mul_zero]
  --> j : ℕ;  hj : j ≤ n;  e : ¬j = n  ⊢ ip m (YY m j) (YY m n) = 0
  · exact O j (by omega)
def rho (i j:ℕ) (x:Space) : ℂ := conj (orb i x)*orb j x
lemma orb_o (F:Facts) {i j} (hi:i<36) (hj:j<36) : HI (rho i j) (if i=j then 1 else 0) := by
  refine (HI.sum (IX (om i)) fun p hp => HI.sum (IX (om j)) fun q hq => (((mo_HI (om i) (om j) (alp F hi hj (mIX hp) (mIX hq))).sep (gz_HI (zs (p.2+q.2)))).mul (oz p.2 q.2:ℂ)).mul (CC i p.1 p.2*CC j q.1 q.2:ℂ)).cg (fun x => by simp only [rho,orb,cmul,bs_m,G3]) ?_
  --> ⊢ (if i = j then 1 else 0) = ∑ i_1 ∈ IX (om i), ∑ i_2 ∈ IX (om j), ↑(CC i i_1.1 i_1.2) * ↑(CC j i_2.1 i_2.2) * (↑(oz i_1.2 i_2.2) * (↑√(π / 500) * if om i = om j then ↑(gm (om i) (al (om i) i_1.1 + al (om j) i_2.1)) else 0))
  by_cases e : om i=om j; swap
  --> e : ¬om i = om j
  · rw [if_neg (by rintro rfl; exact e rfl)]; /-> ⊢ 0 = ∑ i_1 ∈ IX (om i), ∑ i_2 ∈ IX (om j), ↑(CC i i_1.1 i_1.2) * ↑(CC j i_2.1 i_2.2) * (↑(oz i_1.2 i_2.2) * (↑√(π / 500) * if om i = om j then ↑(gm (om i) (al (om i) i_1.1 + al (om j) i_2.1)) else 0)) -/ simp [e]
  --> e : om i = om j
  obtain ⟨a,b⟩ := (fct F 0) i hi; have c := ((fct F 0) j hj).2; rw [←e] at c
  --> a : om i < 8;  b : oi i < no (om i);  c : oi j < no (om i)
  trans ((ip (om i) (YY (om i) (oi i)) (YY (om i) (oi j))/(√(nrm (om i) (oi i))*√(nrm (om i) (oi j))):ℝ):ℂ)
  --> ⊢ (if i = j then 1 else 0) = ↑(ip (om i) (YY (om i) (oi i)) (YY (om i) (oi j)) / (√(nrm (om i) (oi i)) * √(nrm (om i) (oi j))))
  · split_ifs with q
    --> q : i = j
    --> ⊢ 1 = ↑(ip (om i) (YY (om i) (oi i)) (YY (om i) (oi j)) / (√(nrm (om i) (oi i)) * √(nrm (om i) (oi j))))
    · have := (fct F 3) _ a _ b; rw [←q,gsch F a _ b _ le_rfl,mul_self_sqrt this.le]; /-> this : 0 < nrm (om i) (oi i)  ⊢ 1 = ↑((if oi i = oi i then nrm (om i) (oi i) else 0) / nrm (om i) (oi i)) -/ simp [this.ne']
    --> q : ¬i = j
    --> ⊢ 0 = ↑(ip (om i) (YY (om i) (oi i)) (YY (om i) (oi j)) / (√(nrm (om i) (oi i)) * √(nrm (om i) (oi j))))
    have : oi i≠oi j := by have := (fct F 1) i hi j hj; /-> this : i = j ∨ om i ≠ om j ∨ oi i ≠ oi j -/ omega
    rcases le_total (oi i) (oi j) with l|l
    --> l : oi i ≤ oi j
    · simp [gsch F a _ c _ l,this]
    --> l : oi j ≤ oi i
    · rw [ip_s]; /-> ⊢ 0 = ↑(ip (om i) (YY (om i) (oi j)) (YY (om i) (oi i)) / (√(nrm (om i) (oi i)) * √(nrm (om i) (oi j)))) -/ simp [gsch F a _ b _ l,this.symm]
  --> ⊢ ↑(ip (om i) (YY (om i) (oi i)) (YY (om i) (oi j)) / (√(nrm (om i) (oi i)) * √(nrm (om i) (oi j)))) = …
  simp only [ip,Finset.sum_div,CC,←e,if_true,sm,sz]; push_cast; scg p h; scg q h; ring
def JX (i j:ℕ) := range (na (om i)) ×ˢ range (na (om j)) ×ˢ range (2*nb)
lemma mJX {i j p} (h:p∈JX i j) : p.1∈range (na (om i)) ∧ p.2.1∈range (na (om j)) := by simp only [JX,Finset.mem_product] at h; /-> h : p.1 ∈ range (na (om i)) ∧ p.2.1 ∈ range (na (om j)) ∧ p.2.2 ∈ range (2 * nb) -/ tauto
lemma rho_e (i j) : rho i j=fun x => ∑ p∈JX i j, DD i j p.1 p.2.1 p.2.2*G3 (om i) (om j) (al (om i) p.1+al (om j) p.2.1) 500 (zs p.2.2) x := by
  ext x; simp only [rho,orb,cmul,bs_m]; simp only [IX,JX,Finset.sum_product]; scg a ha; rw [Finset.sum_comm]; scg b hb
  --> x : Space;  a : ℕ;  ha : a ∈ range (na (om i));  b : ℕ;  hb : b ∈ range (na (om j))
  --> ⊢ ∑ x_1 ∈ range nb, ∑ x_2 ∈ range nb, ↑(CC i a x_1) * ↑(CC j b x_2) * (↑(oz x_1 x_2) * G3 (om i) (om j) (al (om i) a + al (om j) b) 500 (zs (x_1 + x_2)) x) = ∑ x_1 ∈ range (2 * nb), ↑(DD i j a b x_1) * G3 (om i) (om j) (al (om i) a + al (om j) b) 500 (zs x_1) x
  simp only [DD,mem_range.1 ha,mem_range.1 hb,and_self,if_true,Complex.ofReal_sum,sum_mul]; rw [Finset.sum_comm (s:=range (2*nb))]; scg k hk
  --> k : ℕ;  hk : k ∈ range nb
  --> ⊢ ∑ x_1 ∈ range nb, ↑(CC i a k) * ↑(CC j b x_1) * (↑(oz k x_1) * G3 (om i) (om j) (al (om i) a + al (om j) b) 500 (zs (k + x_1)) x) = ∑ x_1 ∈ range (2 * nb), ↑(if k ≤ x_1 ∧ x_1 - k < nb then CC i a k * CC j b (x_1 - k) * oz k (x_1 - k) else 0) * …
  refine Finset.sum_of_injOn (k+·) (fun _ _ _ _ h => by simpa using h) (fun l hl => by simp at *; omega) (fun s _ h => ?_) fun l hl => by simp [mem_range.1 hl,mul_assoc]
  --> s : ℕ;  x✝ : s ∈ range (2 * nb);  h : s ∉ (fun x => k + x) '' ↑(range nb)
  --> ⊢ ↑(if k ≤ s ∧ s - k < nb then CC i a k * CC j b (s - k) * oz k (s - k) else 0) * G3 (om i) (om j) (al (om i) a + al (om j) b) 500 (zs s) x = 0
  rw [if_neg fun q => h ⟨s-k,by simpa using q.2,by simp only; omega⟩]; /-> ⊢ ↑0 * G3 (om i) (om j) (al (om i) a + al (om j) b) 500 (zs s) x = 0 -/ simp
def Ku (x:Space) : ℝ := ∑ t∈range (nt+1), wu t*kg (tg t^2) x
def TT (K:Space→ℝ) (f g:Space→ℂ) : ℂ := ∫ x, f x*∫ y, K (y-x)*g y
lemma TT_e (F:Facts) {i j k l} (hi:i<36) (hj:j<36) (hk:k<36) (hl:l<36) (e:om i+om k=om j+om l) : TT Ku (rho i j) (rho k l)=
    (∑ p∈JX i j, DD i j p.1 p.2.1 p.2.2*∑ q∈JX k l, DD k l q.1 q.2.1 q.2.2*∑ t∈range (nt+1), t2 (om i) (om k) (om l) (al (om i) p.1+al (om j) p.2.1) (al (om k) q.1+al (om l) q.2.1) (tg t^2)*ZE ((p.2.2-q.2.2)+(q.2.2-p.2.2)) t:ℝ) := by
  refine ((HI.sum (JX i j) fun p hp => (T2.sumr (JX k l) (fun q => DD k l q.1 q.2.1 q.2.2) fun q hq => T2.lin (range (nt+1)) wu fun t _ => T2_G e (alp F hi hj (mJX hp).1 (mJX hp).2) (alp F hk hl (mJX hq).1 (mJX hq).2) (sq_nonneg (tg t)) (zs p.2.2) (zs q.2.2)).hi.mul (DD i j p.1 p.2.1 p.2.2:ℂ)).cg (fun x => ?_) ?_).2
  --> x : Space
  --> ⊢ rho i j x * ∫ (y : Space), ↑(Ku (y - x)) * rho k l y = ∑ i_1 ∈ JX i j, ↑(DD i j i_1.1 i_1.2.1 i_1.2.2) * (G3 (om i) (om j) (al (om i) i_1.1 + al (om j) i_1.2.1) 500 (zs i_1.2.2) x * ∫ (y : Space), ↑(∑ i ∈ range (nt + 1), wu i * kg (tg i ^ 2) (y - x)) * ∑ i ∈ JX k l, ↑(DD k l i.1 i.2.1 i.2.2) * G3 (om k) (om l) (al (om k) i.1 + al (om l) i.2.1) 500 (zs i.2.2) y)
  · simp only [rho_e,Ku]; rw [sum_mul]; /-> ⊢ ∑ i_1 ∈ JX i j, ↑(DD i j i_1.1 i_1.2.1 i_1.2.2) * … * ∫ (y : Space), ↑(∑ t ∈ range (nt + 1), wu t * kg (tg t ^ 2) (y - x)) * ∑ p ∈ JX k l, ↑(DD k l p.1 p.2.1 p.2.2) * G3 (om k) (om l) (al (om k) p.1 + al (om l) p.2.1) 500 (zs p.2.2) y = ∑ i_1 ∈ JX i j, ↑(DD i j i_1.1 i_1.2.1 i_1.2.2) * (G3 (om i) (om j) (al (om i) i_1.1 + al (om j) i_1.2.1) 500 (zs i_1.2.2) x * …) -/ simp only [mul_assoc]
  --> ⊢ … = ∑ i_1 ∈ JX i j, ↑(DD i j i_1.1 i_1.2.1 i_1.2.2) * ∑ i_2 ∈ JX k l, ↑(DD k l i_2.1 i_2.2.1 i_2.2.2) * ∑ i_3 ∈ range (nt + 1), ↑(wu i_3) * ↑(t2 (om i) (om k) (om l) (al (om i) i_1.1 + al (om j) i_1.2.1) (al (om k) i_2.1 + al (om l) i_2.2.1) (tg i_3 ^ 2) * z2 (tg i_3 ^ 2) (zs i_1.2.2 - zs i_2.2.2))
  have (s u t:ℕ) : ZE (s-u+(u-s)) t=wu t*z2 (tg t^2) (zs s-zs u) := by
    have : (0.026*(s-u+(u-s):ℕ):ℝ)^2=(zs s-zs u)^2 := by rcases le_total s u with h|h <;> simp [h,zs] <;> ring
    simp only [ZE,z2,z1,this]
  simp only [this]; push_cast; simp only [mul_left_comm (wu _:ℂ)]
lemma EE_e (F:Facts) {i j} (hi:i<36) (h:j < i) : TT Ku (rho i i) (rho j j)-TT Ku (rho i j) (rho j i)=EE i j := by
  have hj := h.trans hi
  --> hj : j < 36
  rw [TT_e F hi hi hj hj rfl,TT_e F hi hj hj hi (add_comm ..),EE,if_pos h,←Complex.ofReal_sub]
  simp only [JX,Finset.sum_product,EJ,EK]; congr 2 <;> (scg a ha; scg b hb; scg s hs; rw [mem_range] at ha hb; congr 1)
  --> a : ℕ;  ha : a < na (om i);  b : ℕ;  hb : b < na (om i);  s : ℕ;  hs : s ∈ range (2 * nb)
  --> ⊢ ∑ x ∈ range (na (om j)), ∑ x_1 ∈ range (na (om j)), ∑ x_2 ∈ range (2 * nb), DD j j x x_1 x_2 * ∑ x_3 ∈ range (nt + 1), t2 (om i) (om j) (om j) (al (om i) a + al (om i) b) (al (om j) x + al (om j) x_1) (tg x_3 ^ 2) * ZE (s - x_2 + (x_2 - s)) x_3 = PJ j (om i) a b s
  · rw [PJ,if_pos ⟨ha,hb⟩]; scg c hc; scg d hd; /-> c : ℕ;  hc : c ∈ range (na (om j));  d : ℕ;  hd : d ∈ range (na (om j))  ⊢ ∑ x ∈ range (2 * nb), DD j j c d x * ∑ x_1 ∈ range (nt + 1), t2 (om i) (om j) (om j) (al (om i) a + al (om i) b) (al (om j) c + al (om j) d) (tg x_1 ^ 2) * ZE (s - x + (x - s)) x_1 = ∑ u ∈ range (2 * nb), DD j j c d u * WJ (om i) (om j) a b c d (s - u + (u - s)) -/ simp only [WJ,TJ,ha,hb,mem_range.1 hc,mem_range.1 hd,and_self,if_true]
  --> a : ℕ;  ha : a < na (om i);  b : ℕ;  hb : b < na (om j);  s : ℕ;  hs : s ∈ range (2 * nb)
  --> ⊢ ∑ x ∈ range (na (om j)), ∑ x_1 ∈ range (na (om i)), ∑ x_2 ∈ range (2 * nb), DD j i x x_1 x_2 * ∑ x_3 ∈ range (nt + 1), t2 (om i) (om j) (om i) (al (om i) a + al (om j) b) (al (om j) x + al (om i) x_1) (tg x_3 ^ 2) * ZE (s - x_2 + (x_2 - s)) x_3 = ∑ c ∈ range (na (om j)), ∑ d ∈ range (na (om i)), ∑ u ∈ range (2 * nb), DD j i c d u * WK (om i) (om j) a b c d (s - u + (u - s))
  · scg c hc; scg d hd; /-> c : ℕ;  hc : c ∈ range (na (om j));  d : ℕ;  hd : d ∈ range (na (om i))  ⊢ ∑ x ∈ range (2 * nb), DD j i c d x * ∑ x_1 ∈ range (nt + 1), t2 (om i) (om j) (om i) (al (om i) a + al (om j) b) (al (om j) c + al (om i) d) (tg x_1 ^ 2) * ZE (s - x + (x - s)) x_1 = … -/ simp only [WK,TK,ha,hb,mem_range.1 hc,mem_range.1 hd,and_self,if_true]
lemma tm0 (t) : 0≤tm t := by unfold tm; /-> ⊢ 0 ≤ (tg t ^ 2 + tg t * tg (t + 1) + tg (t + 1) ^ 2) / 3 -/ nlinarith [sq_nonneg (tg t+tg (t+1)),sq_nonneg (tg t-tg (t+1))]
def Kn (x:Space) : ℝ := ∑ t∈range nt, wm t*∑ k∈range 9, kg (tm t) (x-Rn k)
lemma att_e (F:Facts) {i} (hi:i<36) : ∫ x, Kn x*rho i i x=att i := by
  refine ((HI.sum (range nt) fun t _ => (HI.sum (JX i i) fun p hp => ((mo1 (om i) (add_pos_of_pos_of_nonneg (alp F hi hi (mJX hp).1 (mJX hp).2) (tm0 t))).sep (HI.sum (range 9) fun k _ => g1c (A:=500) (by simp) (tm0 t) (zs p.2.2) (zn k))).mul (DD i i p.1 p.2.1 p.2.2:ℂ)).mul (wm t:ℂ)).cg (fun x => ?_) ?_).2
  --> x : Space
  --> ⊢ ↑(Kn x) * rho i i x = ∑ i_1 ∈ range nt, ↑(wm i_1) * ∑ i_2 ∈ JX i i, ↑(DD i i i_2.1 i_2.2.1 i_2.2.2) * ((∑ i ∈ range 9, gz1 500 (zs i_2.2.2) (x.ofLp 2) * gz1 (tm i_1) (zn i) (x.ofLp 2)) * mo (om i) (om i) (al (om i) i_2.1 + al (om i) i_2.2.1 + tm i_1) (W x))
  · rw [Kn]; push_cast; rw [sum_mul]; scg t h; rw [mul_assoc,rho_e,mul_sum]; congr 1; scg p h; simp only [sum_mul,mul_sum]; scg k h
    --> t : ℕ;  h✝¹ : t ∈ range nt;  p : ℕ × ℕ × ℕ;  h✝ : p ∈ JX i i;  k : ℕ;  h : k ∈ range 9
    --> ⊢ ↑(kg (tm t) (x - Rn k)) * (↑(DD i i p.1 p.2.1 p.2.2) * G3 (om i) (om i) (al (om i) p.1 + al (om i) p.2.1) 500 (zs p.2.2) x) = ↑(DD i i p.1 p.2.1 p.2.2) * (gz1 500 (zs p.2.2) (x.ofLp 2) * gz1 (tm t) (zn k) (x.ofLp 2) * mo (om i) (om i) (al (om i) p.1 + al (om i) p.2.1 + tm t) (W x))
    rw [kg_e]; simp only [Rn,W_pt,z_pt,sub_zero,G3,mo,ga2,neg_add,add_mul,exp_add,Complex.ofReal_mul]; ring
  --> ⊢ ↑(att i) = ∑ i_1 ∈ range nt, ↑(wm i_1) * ∑ i_2 ∈ JX i i, ↑(DD i i i_2.1 i_2.2.1 i_2.2.2) * ((∑ i ∈ range 9, ↑(z1 500 (tm i_1) (zs i_2.2.2 - zn i))) * ↑(gm (om i) (al (om i) i_2.1 + al (om i) i_2.2.1 + tm i_1)))
  · simp only [att,ZN,JX,Finset.sum_product]; push_cast; scg t h; congr 1; scg a h; scg b h; rw [mul_sum]; scg s h; /-> t : ℕ;  h✝² : t ∈ range nt;  a : ℕ;  h✝¹ : a ∈ range (na (om i));  b : ℕ;  h✝ : b ∈ range (na (om i));  s : ℕ;  h : s ∈ range (2 * nb)  ⊢ ↑(gm (om i) (al (om i) a + al (om i) b + tm t)) * (↑(DD i i a b s) * ∑ i ∈ range 9, ↑(z1 500 (tm t) (zs s - zn i))) = ↑(DD i i a b s) * ((∑ x ∈ range 9, ↑(z1 500 (tm t) (zs s - zn x))) * ↑(gm (om i) (al (om i) a + al (om i) b + tm t))) -/ ring
lemma quad {a b:ℝ} (a0:0≤a) (ab:a<b) (q:ℝ) : (b-a)*exp (-((a^2+a*b+b^2)/3)*q)≤(∫ t in a..b, exp (-q*t^2)) ∧
    ∫ t in a..b, exp (-q*t^2) ≤ (b-a)*((2*b+a)/(3*(a+b))*exp (-a^2*q)+(1-(2*b+a)/(3*(a+b)))*exp (-b^2*q)) := by
  have I0 := HJ.one a b
  --> I0 : HJ a b (fun x => 1) (b - a)
  have I2 : HJ a b (fun t => t^2) ((b^3-a^3)/3) := ⟨by fun_prop,by norm_num⟩
  have I := HJ.of a b fun t => exp (-q*t^2)
  --> I : HJ a b (fun t => rexp (-q * t ^ 2)) (∫ (x : ℝ) in a..b, rexp (-q * x ^ 2))
  constructor
  --> ⊢ (b - a) * rexp (-((a ^ 2 + a * b + b ^ 2) / 3) * q) ≤ ∫ (t : ℝ) in a..b, rexp (-q * t ^ 2)
  · set u := (a^2+a*b+b^2)/3 with e
    --> ⊢ (b - a) * rexp (-u * q) ≤ ∫ (t : ℝ) in a..b, rexp (-q * t ^ 2)
    refine le_trans (le_of_eq (by rw [e]; ring)) ((((I0.mul (1+q*u)).add (I2.mul (-q))).mul (exp (-u*q))).le I ab.le fun t _ => ?_)
    --> t : ℝ;  x✝ : t ∈ Icc a b  ⊢ rexp (-u * q) * ((1 + q * u) * 1 + -q * t ^ 2) ≤ rexp (-q * t ^ 2)
    rw [show -q*t^2= -u*q+q*(u-t^2) by ring,exp_add]; gcongr; /-> ⊢ (1 + q * u) * 1 + (-u * q + q * (u - t ^ 2)) ≤ rexp (q * (u - t ^ 2)) -/ linarith [add_one_le_exp (q*(u-t^2))]
  --> ⊢ ∫ (t : ℝ) in a..b, rexp (-q * t ^ 2) ≤ (b - a) * ((2 * b + a) / (3 * (a + b)) * rexp (-a ^ 2 * q) + (1 - (2 * b + a) / (3 * (a + b))) * rexp (-b ^ 2 * q))
  have l : a^2<b^2 := by gcongr
  have := sub_pos.2 l; have : 0<a+b := by linarith
  have J := (I2.add (I0.mul (-a^2))).mul (1/(b^2-a^2))
  --> J : HJ a b (fun x => 1 / (b ^ 2 - a ^ 2) * (x ^ 2 + -a ^ 2 * 1)) (1 / (b ^ 2 - a ^ 2) * ((b ^ 3 - a ^ 3) / 3 + -a ^ 2 * (b - a)))
  refine (I.le ((I0.mul (exp (-a^2*q))).add (J.mul (exp (-b^2*q)-exp (-a^2*q)))) ab.le fun t ht => ?_).trans_eq (by field_simp; /-> ⊢ (rexp (-(a ^ 2 * q)) * (b - a) * (b ^ 2 - a ^ 2) * 3 + (rexp (-(q * b ^ 2)) - rexp (-(a ^ 2 * q))) * (b ^ 3 - a ^ 3 + -(a ^ 2 * (b - a) * 3))) * (a + b) = (b - a) * (b ^ 2 - a ^ 2) * (rexp (-(a ^ 2 * q)) * (b * 2 + a) + rexp (-(q * b ^ 2)) * (3 * (a + b) - (b * 2 + a))) -/ ring)
  --> t : ℝ;  ht : t ∈ Icc a b
  --> ⊢ rexp (-q * t ^ 2) ≤ rexp (-a ^ 2 * q) * 1 + (rexp (-b ^ 2 * q) - rexp (-a ^ 2 * q)) * (1 / (b ^ 2 - a ^ 2) * (t ^ 2 + -a ^ 2 * 1))
  have m := fr_m l (x:=t^2) ⟨by gcongr; exact ht.1,by nlinarith [ht.1,ht.2]⟩
  --> m : fr (a ^ 2) (b ^ 2) (t ^ 2) ∈ Icc 0 1
  have := convexOn_exp.2 (Set.mem_univ (-a^2*q)) (Set.mem_univ (-b^2*q)) (sub_nonneg.2 m.2) m.1 (by ring)
  --> this : rexp ((1 - fr (a ^ 2) (b ^ 2) (t ^ 2)) • (-a ^ 2 * q) + fr (a ^ 2) (b ^ 2) (t ^ 2) • (-b ^ 2 * q)) ≤ (1 - fr (a ^ 2) (b ^ 2) (t ^ 2)) • rexp (-a ^ 2 * q) + fr (a ^ 2) (b ^ 2) (t ^ 2) • rexp (-b ^ 2 * q)
  simp only [smul_eq_mul,fr] at this
  --> this : rexp ((1 - (t ^ 2 - a ^ 2) / (b ^ 2 - a ^ 2)) * (-a ^ 2 * q) + (t ^ 2 - a ^ 2) / (b ^ 2 - a ^ 2) * (-b ^ 2 * q)) ≤ (1 - (t ^ 2 - a ^ 2) / (b ^ 2 - a ^ 2)) * rexp (-a ^ 2 * q) + (t ^ 2 - a ^ 2) / (b ^ 2 - a ^ 2) * rexp (-b ^ 2 * q)
  refine le_trans (le_of_eq ?_) (this.trans_eq (by ring)); congr 1; field_simp; /-> ⊢ -(q * t ^ 2 * (b ^ 2 - a ^ 2)) = q * (-(a ^ 2 * (b ^ 2 - a ^ 2 - (t ^ 2 - a ^ 2))) + -((t ^ 2 - a ^ 2) * b ^ 2)) -/ ring
lemma inv_b (F:Facts) {x:Space} (h:x≠0) : ∑ t∈range nt, wm t*kg (tm t) x≤1/‖x‖ ∧ 1/‖x‖≤Ku x+tl (tg nt^2) x := by
  obtain ⟨t0,t1,t2⟩ := fct F 5
  --> t0 : tg 0 = 0;  t1 : 100000000000000000000 ≤ tg nt;  t2 : ∀ t < nt, tg t < tg (t + 1)
  have r := norm_pos_iff.2 h
  --> r : 0 < ‖x‖
  have i := integrable_exp_neg_mul_sq (pow_pos r 2)
  --> i : Integrable (fun x_1 => rexp (-‖x‖ ^ 2 * x_1 ^ 2)) volume
  have G : 2/√π*∫ t in Ioi 0, exp (-‖x‖^2*t^2)=1/‖x‖ := by rw [integral_gaussian_Ioi,sqrt_div pi_pos.le,sqrt_sq r.le]; /-> ⊢ 2 / √π * (√π / ‖x‖ / 2) = 1 / ‖x‖ -/ field_simp
  have S := G
  --> S : 2 / √π * ∫ (t : ℝ) in Ioi 0, rexp (-‖x‖ ^ 2 * t ^ 2) = 1 / ‖x‖
  rw [←t0,←intervalIntegral.integral_interval_add_Ioi (b:=tg nt) i.integrableOn i.integrableOn,←intervalIntegral.sum_integral_adjacent_intervals fun _ _ => i.intervalIntegrable,mul_add,mul_sum] at S
  --> S : (∑ i ∈ range nt, 2 / √π * ∫ (x_1 : ℝ) in tg i..tg (i + 1), rexp (-‖x‖ ^ 2 * x_1 ^ 2)) + 2 / √π * ∫ (x_1 : ℝ) in Ioi (tg nt), rexp (-‖x‖ ^ 2 * x_1 ^ 2) ∂volume = 1 / ‖x‖
  have q t (ht:t∈range nt) := quad (t0 ▸ gmono t2 (Nat.zero_le t) (mem_range.1 ht).le) (t2 t (mem_range.1 ht)) (‖x‖^2)
  rw [←S]
  --> ⊢ ∑ t ∈ range nt, wm t * kg (tm t) x ≤ (∑ i ∈ range nt, 2 / √π * ∫ (x_1 : ℝ) in tg i..tg (i + 1), rexp (-‖x‖ ^ 2 * x_1 ^ 2)) + 2 / √π * ∫ (x_1 : ℝ) in Ioi (tg nt), rexp (-‖x‖ ^ 2 * x_1 ^ 2) ∂volume ∧ (∑ i ∈ range nt, 2 / √π * ∫ (x_1 : ℝ) in tg i..tg (i + 1), rexp (-‖x‖ ^ 2 * x_1 ^ 2)) + 2 / √π * ∫ (x_1 : ℝ) in Ioi (tg nt), rexp (-‖x‖ ^ 2 * x_1 ^ 2) ∂volume ≤ Ku x + tl (tg nt ^ 2) x
  refine ⟨le_add_of_le_of_nonneg (sum_le_sum fun t ht => ?_) (by positivity),add_le_add ?_ ?_⟩
  --> t : ℕ;  ht : t ∈ range nt
  --> ⊢ wm t * kg (tm t) x ≤ 2 / √π * ∫ (x_1 : ℝ) in tg t..tg (t + 1), rexp (-‖x‖ ^ 2 * x_1 ^ 2)
  · rw [wm,mul_assoc]; gcongr; /-> ⊢ (tg (t + 1) - tg t) * kg (tm t) x ≤ ∫ (x_1 : ℝ) in tg t..tg (t + 1), rexp (-‖x‖ ^ 2 * x_1 ^ 2) -/ exact (q t ht).1
  --> ⊢ ∑ i ∈ range nt, 2 / √π * ∫ (x_1 : ℝ) in tg i..tg (i + 1), rexp (-‖x‖ ^ 2 * x_1 ^ 2) ≤ Ku x
  · simp only [Ku,wu,add_mul,sum_add_distrib]; rw [Finset.sum_range_succ,Finset.sum_range_succ']
    --> ⊢ … ≤ ∑ x_1 ∈ range nt, (if x_1 < nt then wl x_1 else 0) * kg (tg x_1 ^ 2) x + (if nt < nt then wl nt else 0) * kg (tg nt ^ 2) x + (∑ k ∈ range nt, (if k + 1 = 0 then 0 else wm (k + 1 - 1) - wl (k + 1 - 1)) * kg (tg (k + 1) ^ 2) x + (if 0 = 0 then 0 else wm (0 - 1) - wl (0 - 1)) * kg (tg 0 ^ 2) x)
    simp only [lt_irrefl,if_false,if_true,zero_mul,add_zero,←sum_add_distrib]
    --> ⊢ … ≤ ∑ x_1 ∈ range nt, (… + (if x_1 + 1 = 0 then 0 else wm (x_1 + 1 - 1) - wl (x_1 + 1 - 1)) * kg (tg (x_1 + 1) ^ 2) x)
    refine sum_le_sum fun t ht => (mul_le_mul_of_nonneg_left (q t ht).2 (by positivity)).trans_eq ?_
    --> t : ℕ;  ht : t ∈ range nt
    --> ⊢ 2 / √π * ((tg (t + 1) - tg t) * ((2 * tg (t + 1) + tg t) / (3 * (tg t + tg (t + 1))) * rexp (-tg t ^ 2 * ‖x‖ ^ 2) + (1 - (2 * tg (t + 1) + tg t) / (3 * (tg t + tg (t + 1)))) * rexp (-tg (t + 1) ^ 2 * ‖x‖ ^ 2))) = (if t < nt then wl t else 0) * kg (tg t ^ 2) x + (if t + 1 = 0 then 0 else wm (t + 1 - 1) - wl (t + 1 - 1)) * kg (tg (t + 1) ^ 2) x
    simp [mem_range.1 ht,wl,wm,kg]; /-> ⊢ 2 / √π * ((tg (t + 1) - tg t) * (… * rexp (-(tg t ^ 2 * ‖x‖ ^ 2)) + … * rexp (-(tg (t + 1) ^ 2 * ‖x‖ ^ 2)))) = 2 / √π * (tg (t + 1) - tg t) * ((2 * tg (t + 1) + tg t) / (3 * (tg t + tg (t + 1)))) * rexp (-(tg t ^ 2 * ‖x‖ ^ 2)) + (2 / √π * (tg (t + 1) - tg t) - 2 / √π * (tg (t + 1) - tg t) * ((2 * tg (t + 1) + tg t) / (3 * (tg t + tg (t + 1))))) * rexp (-(tg (t + 1) ^ 2 * ‖x‖ ^ 2)) -/ ring
  --> ⊢ 2 / √π * ∫ (x_1 : ℝ) in Ioi (tg nt), rexp (-‖x‖ ^ 2 * x_1 ^ 2) ∂volume ≤ tl (tg nt ^ 2) x
  rw [tl,div_eq_mul_one_div _ ‖x‖,←G,mul_left_comm]; gcongr
  --> ⊢ … ≤ rexp (-tg nt ^ 2 * ‖x‖ ^ 2) * ∫ (t : ℝ) in Ioi 0, rexp (-‖x‖ ^ 2 * t ^ 2)
  rw [←integral_const_mul,←(measurePreserving_add_right volume (tg nt)).setIntegral_preimage_emb (measurableEmbedding_addRight _),Set.preimage_add_const_Ioi,sub_self]
  --> ⊢ ∫ (x_1 : ℝ) in Ioi 0, rexp (-‖x‖ ^ 2 * (x_1 + tg nt) ^ 2) ≤ ∫ (a : ℝ) in Ioi 0, rexp (-tg nt ^ 2 * ‖x‖ ^ 2) * rexp (-‖x‖ ^ 2 * a ^ 2)
  refine setIntegral_mono_on (i.comp_add_right _).integrableOn (i.const_mul _).integrableOn measurableSet_Ioi fun t (ht:0<t) => ?_
  --> t : ℝ;  ht : 0 < t
  --> ⊢ rexp (-‖x‖ ^ 2 * (t + tg nt) ^ 2) ≤ rexp (-tg nt ^ 2 * ‖x‖ ^ 2) * rexp (-‖x‖ ^ 2 * t ^ 2)
  have : 0<tg nt := by linarith
  rw [←exp_add,exp_le_exp]; /-> ⊢ -‖x‖ ^ 2 * (t + tg nt) ^ 2 ≤ -tg nt ^ 2 * ‖x‖ ^ 2 + -‖x‖ ^ 2 * t ^ 2 -/ linarith [show 0≤‖x‖^2*t*tg nt by positivity]
section
variable {n:ℕ}
abbrev Pm (n:ℕ) := Equiv.Perm (Fin n)
def sg (σ:Pm n) : ℂ := (Equiv.Perm.sign σ:ℤ)
@[simp] lemma sg2 (σ:Pm n) : sg σ*sg σ=1 := by rcases Int.units_eq_one_or (Equiv.Perm.sign σ) with h|h <;> simp [sg,h]
lemma sgs (σ:Pm n) {a b} (h:a≠b) : sg (σ*Equiv.swap a b)= -sg σ := by simp [sg,h]
def SD (v:Fin n→Fin n→Space→ℂ) (x:Cf n) : ℂ := ∑ σ:Pm n, sg σ*∏ i, v i (σ i) (x i)
lemma SD_HI (v:Fin n→Fin n→Space→ℂ) (k:Cf n→ℝ) {J:Pm n→Pm n→ℂ} {u:Pm n→ℂ} (h:∀ σ τ:Pm n, HI (fun x:Cf n => k x*∏ i, conj (v i (σ i) (x i))*v i (τ i) (x i)) (J σ τ))
    (e:∀ σ, ∑ τ, sg σ*sg τ*J σ τ=u σ) : HI (fun x => k x*‖SD v x‖^2) (∑ σ, (u σ).re) := by
  rw [←Complex.re_sum]
  --> ⊢ HI (fun x => k x * ‖SD v x‖ ^ 2) (∑ i, u i).re
  refine HI.re (f:=fun x => ((k x*‖SD v x‖^2:ℝ):ℂ)) ((HI.sum Finset.univ fun σ _ => HI.sum Finset.univ fun τ _ => (h σ τ).mul (sg σ*sg τ)).cg (fun x => ?_) (by simp only [e]))
  --> x : Cf n
  --> ⊢ ↑(k x * ‖SD v x‖ ^ 2) = ∑ i, ∑ i_1, sg i * sg i_1 * (↑(k x) * ∏ i_2, (starRingEnd ℂ) (v i_2 (i i_2) (x i_2)) * v i_2 (i_1 i_2) (x i_2))
  rw [Complex.ofReal_mul,csq,SD,map_sum,Finset.sum_mul_sum]; simp only [mul_sum]; scg s h; scg t h; simp [sg,Finset.prod_mul_distrib]; /-> s : Pm n;  h✝ : s ∈ Finset.univ;  t : Pm n;  h : t ∈ Finset.univ  ⊢ ↑(k x) * ((↑↑(Equiv.Perm.sign s) * ∏ x_1, (starRingEnd ℂ) (v x_1 (s x_1) (x x_1))) * (↑↑(Equiv.Perm.sign t) * ∏ i, v i (t i) (x i))) = ↑↑(Equiv.Perm.sign s) * ↑↑(Equiv.Perm.sign t) * (↑(k x) * ((∏ x_1, (starRingEnd ℂ) (v x_1 (s x_1) (x x_1))) * ∏ i, v i (t i) (x i))) -/ ring
lemma pm1 {σ τ:Pm n} (a) (h:∀ i, i≠a → σ i=τ i) : τ=σ := by
  ext1 i; obtain ⟨j,e⟩ := σ.surjective (τ a); have := τ.injective; /-> i j : Fin n;  e : σ j = τ a;  this : Function.Injective ⇑τ  ⊢ τ i = σ i -/ by_cases j=a <;> grind
def ON (f:Fin n→Space→ℂ) := ∀ i j, HI (fun x => conj (f i x)*f j x) (if i=j then 1 else 0)
lemma SD1 {f:Fin n→Space→ℂ} (o:ON f) (g:Fin n→Space→ℂ) (k:Space→ℝ) (h:∀ i j, Integrable fun x => k x*(conj (g i x)*g j x)) (a:Fin n) :
    HI (fun x:Cf n => k (x a)*‖SD (fun i => if i=a then g else f) x‖^2) (∑ σ:Pm n, (∫ x, k x*(conj (g (σ a) x)*g (σ a) x)).re) := by
  refine SD_HI _ _ (fun σ τ => (HI.pi (f:=fun i x => (if i=a then (k x:ℂ) else 1)*(conj ((if i=a then g else f) (σ i) x)*(if i=a then g else f) (τ i) x)) fun i => ?_).cg (fun x => ?_) rfl) fun σ => ?_
  --> σ τ : Pm n;  i : Fin n
  --> ⊢ Integrable (fun x => (if i = a then ↑(k x) else 1) * ((starRingEnd ℂ) ((if i = a then g else f) (σ i) x) * (if i = a then g else f) (τ i) x)) volume
  · split_ifs; /-> h✝ : i = a  ⊢ Integrable (fun x => ↑(k x) * ((starRingEnd ℂ) (g (σ i) x) * g (τ i) x)) volume -/ exacts [h _ _,(o _ _).1.const_mul 1]
  --> σ τ : Pm n;  x : Cf n
  --> ⊢ ↑(k (x a)) * ∏ i, (starRingEnd ℂ) ((if i = a then g else f) (σ i) (x i)) * (if i = a then g else f) (τ i) (x i) = ∏ i, (if i = a then ↑(k (x i)) else 1) * ((starRingEnd ℂ) ((if i = a then g else f) (σ i) (x i)) * (if i = a then g else f) (τ i) (x i))
  · symm; rw [Finset.prod_mul_distrib]; /-> ⊢ (∏ x_1, if x_1 = a then ↑(k (x x_1)) else 1) * ∏ x_1, (starRingEnd ℂ) ((if x_1 = a then g else f) (σ x_1) (x x_1)) * (if x_1 = a then g else f) (τ x_1) (x x_1) = … -/ simp
  --> σ : Pm n
  --> ⊢ ∑ τ, sg σ * sg τ * ∏ i, ∫ (y : Space), (if i = a then ↑(k y) else 1) * ((starRingEnd ℂ) ((if i = a then g else f) (σ i) y) * (if i = a then g else f) (τ i) y) = ∫ (x : Space), …
  rw [Fintype.sum_eq_single σ,Fintype.prod_eq_single a]
  --> ⊢ sg σ * sg σ * ∫ (y : Space), (if a = a then ↑(k y) else 1) * ((starRingEnd ℂ) ((if a = a then g else f) (σ a) y) * (if a = a then g else f) (σ a) y) = …
  · simp
  --> ⊢ ∀ (x : Fin n), x ≠ a → ∫ (y : Space), (if x = a then ↑(k y) else 1) * ((starRingEnd ℂ) ((if x = a then g else f) (σ x) y) * (if x = a then g else f) (σ x) y) = 1
  · intro i e; /-> i : Fin n;  e : i ≠ a  ⊢ ∫ (y : Space), (if i = a then ↑(k y) else 1) * ((starRingEnd ℂ) ((if i = a then g else f) (σ i) y) * (if i = a then g else f) (σ i) y) = 1 -/ simp [e,(o _ _).2]
  --> ⊢ ∀ (x : Pm n), x ≠ σ → sg σ * sg x * ∏ i, ∫ (y : Space), (if i = a then ↑(k y) else 1) * (… * (if i = a then g else f) (x i) y) = 0
  intro τ e; obtain ⟨i,p,q⟩ : ∃ i, i≠a ∧ σ i≠τ i := by by_contra! c; /-> τ : Pm n;  e : τ ≠ σ;  c : ∀ (i : Fin n), i ≠ a → σ i = τ i  ⊢ False -/ exact e (pm1 a c)
  --> τ : Pm n;  e : τ ≠ σ
  --> ⊢ sg σ * sg τ * ∏ i, ∫ (y : Space), (if i = a then ↑(k y) else 1) * (… * (if i = a then g else f) (τ i) y) = 0
  rw [Finset.prod_eq_zero (Finset.mem_univ i),mul_zero]; /-> ⊢ ∫ (y : Space), (if i = a then ↑(k y) else 1) * ((starRingEnd ℂ) ((if i = a then g else f) (σ i) y) * (if i = a then g else f) (τ i) y) = 0 -/ simp [p,q,(o _ _).2]
lemma SD2 {f:Fin (n+1)→Space→ℂ} (o:ON f) (K:Space→ℝ) {a b:Fin (n+1)} (ab:b≠a)
    (h:∀ σ τ:Pm (n+1), Integrable fun x:Cf (n+1) => K (x a-x b)*∏ i, conj (f (σ i) (x i))*f (τ i) (x i)) :
    HI (fun x:Cf (n+1) => K (x a-x b)*‖SD (fun _ => f) x‖^2) (∑ σ:Pm (n+1), ((∫ x, conj (f (σ b) x)*f (σ b) x*∫ y, K (y-x)*(conj (f (σ a) y)*f (σ a) y))-∫ x, conj (f (σ b) x)*f (σ a) x*∫ y, K (y-x)*(conj (f (σ a) y)*f (σ b) y)).re) := by
  refine SD_HI _ _ (J:=fun σ τ => if ∀ i, i≠a → i≠b → σ i=τ i then ∫ x, conj (f (σ b) x)*f (τ b) x*∫ y, K (y-x)*(conj (f (σ a) y)*f (τ a) y) else 0) (fun σ τ => ⟨h σ τ,?_⟩) fun σ => ?_
  --> σ τ : Pm (n + 1)
  --> ⊢ ∫ (x : Cf (n + 1)), (fun x => ↑(K (x a - x b)) * ∏ i, (starRingEnd ℂ) (f (σ i) (x i)) * f (τ i) (x i)) x = if ∀ (i : Fin (n + 1)), i ≠ a → i ≠ b → σ i = τ i then ∫ (x : Space), (starRingEnd ℂ) (f (σ b) x) * f (τ b) x * ∫ (y : Space), ↑(K (y - x)) * ((starRingEnd ℂ) (f (σ a) y) * f (τ a) y) else 0
  · obtain ⟨b,rfl⟩ := Fin.exists_succAbove_eq ab
    --> b : Fin n;  ab : a.succAbove b ≠ a
    --> h : ∀ (σ τ : Pm (n + 1)), Integrable (fun x => ↑(K (x a - x (a.succAbove b))) * …) volume
    --> ⊢ ∫ (x : Cf (n + 1)), (fun x => ↑(K (x a - x (a.succAbove b))) * …) x = if ∀ (i : Fin (n + 1)), i ≠ a → i ≠ a.succAbove b → σ i = τ i then ∫ (x : Space), (starRingEnd ℂ) (f (σ (a.succAbove b)) x) * f (τ (a.succAbove b)) x * … else 0
    rw [int_ins a (h σ τ)]; simp only [Fin.prod_univ_succAbove _ a,ins1,ins2,←mul_assoc _ _ (Finset.prod _ _),integral_mul_const]
    --> ⊢ ∫ (x : Cf n), (∫ (a_1 : Space), ↑(K (a_1 - x b)) * ((starRingEnd ℂ) (f (σ a) a_1) * f (τ a) a_1)) * ∏ x_1, (starRingEnd ℂ) (f (σ (a.succAbove x_1)) (x x_1)) * f (τ (a.succAbove x_1)) (x x_1) = …
    let r i x := conj (f (σ i) x)*f (τ i) x
    refine (congrArg (integral volume) (funext (prod1 (fun i => r (a.succAbove i)) b fun x => ∫ y, K (y-x)*r a y))).trans ?_
    --> ⊢ ∫ (x : Cf n), ∏ i, (if i = b then ∫ (y : Space), ↑(K (y - x i)) * r a y else 1) * r (a.succAbove i) (x i) = …
    rw [integral_fintype_prod_volume_eq_prod fun i x => (if i=b then ∫ y, K (y-x)*r a y else 1)*r (a.succAbove i) x]
    --> ⊢ ∏ i, ∫ (x : Space), (if i = b then ∫ (y : Space), ↑(K (y - x)) * r a y else 1) * r (a.succAbove i) x = …
    split_ifs with q
    --> q : ∀ (i : Fin (n + 1)), i ≠ a → i ≠ a.succAbove b → σ i = τ i
    --> ⊢ ∏ i, ∫ (x : Space), (if i = b then ∫ (y : Space), ↑(K (y - x)) * r a y else 1) * r (a.succAbove i) x = ∫ (x : Space), (starRingEnd ℂ) (f (σ (a.succAbove b)) x) * f (τ (a.succAbove b)) x * ∫ (y : Space), ↑(K (y - x)) * ((starRingEnd ℂ) (f (σ a) y) * f (τ a) y)
    · rw [Fintype.prod_eq_single b]
      --> ⊢ ∫ (x : Space), (if b = b then ∫ (y : Space), ↑(K (y - x)) * r a y else 1) * r (a.succAbove b) x = …
      · simp only [if_true]; congr 1; ext x; /-> x : Space  ⊢ (∫ (y : Space), ↑(K (y - x)) * r a y) * r (a.succAbove b) x = … -/ exact mul_comm ..
      --> ⊢ ∀ (x : Fin n), x ≠ b → ∫ (x_1 : Space), (if x = b then ∫ (y : Space), ↑(K (y - x_1)) * r a y else 1) * r (a.succAbove x) x_1 = 1
      · intro i e; /-> i : Fin n;  e : i ≠ b  ⊢ ∫ (x : Space), (if i = b then ∫ (y : Space), ↑(K (y - x)) * r a y else 1) * r (a.succAbove i) x = 1 -/ simp [e,r,(o _ _).2,q (a.succAbove i)]
    --> q : ¬∀ (i : Fin (n + 1)), i ≠ a → i ≠ a.succAbove b → σ i = τ i
    --> ⊢ ∏ i, ∫ (x : Space), (if i = b then ∫ (y : Space), ↑(K (y - x)) * r a y else 1) * r (a.succAbove i) x = 0
    push Not at q; obtain ⟨i,p,q,e⟩ := q; obtain ⟨i,rfl⟩ := Fin.exists_succAbove_eq p
    --> i : Fin n;  p : a.succAbove i ≠ a;  q : a.succAbove i ≠ a.succAbove b
    --> e : σ (a.succAbove i) ≠ τ (a.succAbove i)
    refine Finset.prod_eq_zero (Finset.mem_univ i) ?_; simp at q; /-> q : ¬i = b -/ simp [q,r,e,(o _ _).2]
  --> σ : Pm (n + 1)
  --> ⊢ (∑ τ, sg σ * sg τ * if ∀ (i : Fin (n + 1)), i ≠ a → i ≠ b → σ i = τ i then ∫ (x : Space), (starRingEnd ℂ) (f (σ b) x) * f (τ b) x * ∫ (y : Space), ↑(K (y - x)) * ((starRingEnd ℂ) (f (σ a) y) * f (τ a) y) else 0) = … - …
  rw [Fintype.sum_eq_add σ (σ*Equiv.swap a b) (by simp [ab.symm]),if_pos (by simp),if_pos (by simp +contextual [Equiv.swap_apply_of_ne_of_ne]),sgs _ ab.symm]
  --> ⊢ (sg σ * sg σ * ∫ (x : Space), …) + sg σ * -sg σ * ∫ (x : Space), (starRingEnd ℂ) (f (σ b) x) * f ((σ * Equiv.swap a b) b) x * ∫ (y : Space), ↑(K (y - x)) * ((starRingEnd ℂ) (f (σ a) y) * f ((σ * Equiv.swap a b) a) y) = (∫ (x : Space), (starRingEnd ℂ) (f (σ b) x) * f (σ b) x * ∫ (y : Space), ↑(K (y - x)) * ((starRingEnd ℂ) (f (σ a) y) * f (σ a) y)) - …
  · simp [sub_eq_add_neg]
  --> ⊢ ∀ (x : Pm (n + 1)), x ≠ σ ∧ x ≠ σ * Equiv.swap a b → (sg σ * sg x * if ∀ (i : Fin (n + 1)), i ≠ a → i ≠ b → σ i = x i then ∫ (x_1 : Space), (starRingEnd ℂ) (f (σ b) x_1) * f (x b) x_1 * ∫ (y : Space), ↑(K (y - x_1)) * ((starRingEnd ℂ) (f (σ a) y) * f (x a) y) else 0) = 0
  rintro τ ⟨p,q⟩; rw [if_neg,mul_zero]; intro c
  --> τ : Pm (n + 1);  p : τ ≠ σ;  q : τ ≠ σ * Equiv.swap a b
  --> c : ∀ (i : Fin (n + 1)), i ≠ a → i ≠ b → σ i = τ i  ⊢ False
  obtain ⟨j,e⟩ := σ.surjective (τ a); have := τ.injective
  --> j : Fin (n + 1);  e : σ j = τ a;  this : Function.Injective ⇑τ
  by_cases j=a
  --> h✝ : j = a
  · exact p (pm1 b (by grind))
  --> h✝ : ¬j = a
  · have : j=b := by grind
    exact q (pm1 b (by simp only [Equiv.Perm.mul_apply,Equiv.swap_apply_def]; /-> ⊢ ∀ (i : Fin (n + 1)), i ≠ b → σ (if i = a then b else if i = b then a else i) = τ i -/ grind))
lemma SD_s {f:Fin n→Space→ℂ} (h:∀ i, Sm (f i)) : Sm (SD fun _ => f) := by unfold SD Sm at *; /-> h : ∀ (i : Fin n), ContDiff ℝ (↑⊤) (f i)  ⊢ ContDiff ℝ ↑⊤ fun x => ∑ σ, sg σ * ∏ i, (fun x => f) i (σ i) (x i) -/ fun_prop
lemma SD_a (f:Fin n→Space→ℂ) : Anti (SD fun _ => f) := fun a b e x => by
  --> ⊢ SD (fun x => f) (x ∘ ⇑(Equiv.swap a b)) = -SD (fun x => f) x
  unfold SD; rw [←Equiv.sum_comp (Equiv.mulRight (Equiv.swap a b)),←Finset.sum_neg_distrib]; scg s h
  --> s : Equiv.Perm (Fin n);  h : s ∈ Finset.univ
  --> ⊢ sg ((Equiv.mulRight (Equiv.swap a b)) s) * ∏ i, (fun x => f) i (((Equiv.mulRight (Equiv.swap a b)) s) i) ((x ∘ ⇑(Equiv.swap a b)) i) = -(sg s * ∏ i, (fun x => f) i (s i) (x i))
  rw [←Equiv.prod_comp (Equiv.swap a b)]; /-> ⊢ … * ∏ i, (fun x => f) ((Equiv.swap a b) i) (… ((Equiv.swap a b) i)) ((x ∘ ⇑(Equiv.swap a b)) ((Equiv.swap a b) i)) = … -/ simp [sgs _ e]
lemma cutoff {f:Cf n→ℂ} (h:Sm f) (A:Anti f) {N E U:ℝ} (hN:HI (fun x => ‖f x‖^2) N) (N0:0<N) (hE:HI (En f) E) (K:∀ i k, Integrable fun x => ‖DN f i k x‖^2) (l:E<U*N) :
    ∃ g:Cf n→ℂ, Sm g ∧ HasCompactSupport g ∧ Anti g ∧ ∫ x, ‖g x‖^2=1 ∧ ∫ x, En g x<U := by
  obtain ⟨c,sm,cs,c0,sy⟩ : ∃ c:Cf n→ℂ, Sm c ∧ HasCompactSupport c ∧ c 0=1 ∧ ∀ x (σ:Pm n), c (x∘σ)=c x := by
    let b : ContDiffBump (0:Space) := ⟨1,2,by simp,by simp⟩
    refine ⟨fun x => ∏ i, (b (x i):ℂ),contDiff_prod fun i _ => Complex.ofRealCLM.contDiff.comp (b.contDiff.comp (by fun_prop)),.intro (isCompact_univ_pi fun _ => b.hasCompactSupport) fun x hx => ?_,by simp [b.one_of_mem_closedBall (x:=0) (by simp [b])],fun x σ => Equiv.prod_comp σ fun i => (b (x i):ℂ)⟩
    --> x : Cf n;  hx : x ∉ Set.univ.pi fun x => tsupport ↑b  ⊢ ∏ i, ↑(↑b (x i)) = 0
    simp only [Set.mem_univ_pi,not_forall] at hx; obtain ⟨i,hi⟩ := hx
    --> i : Fin n;  hi : x i ∉ tsupport ↑b
    exact Finset.prod_eq_zero (Finset.mem_univ i) (by simp [image_eq_zero_of_notMem_tsupport hi])
  have cc := sm.continuous; have cd := cfd sm; have cf := h.continuous; have := cfd h
  --> cc : Continuous c;  cd : Continuous (fderiv ℝ c);  cf : Continuous f;  this : Continuous (fderiv ℝ f)
  obtain ⟨B,hB⟩ := cs.exists_bound_of_continuous cc
  --> B : ℝ;  hB : ∀ (x : Cf n), ‖c x‖ ≤ B
  have B0 := (norm_nonneg _).trans (hB 0)
  --> B0 : 0 ≤ B
  let g (t e:ℝ) (x:Cf n) := t*(c (e•x)*f x)
  let d (e:ℝ) (i k) (x:Cf n) := c (e•x)*DN f i k x+e*fderiv ℝ c (e•x) (Pi.single i (ev k))*f x
  have D t e i k x : DN (g t e) i k x=t*d e i k x := by
    have := ((((dif sm _).hasFDerivAt.comp x ((hasFDerivAt_id (𝕜:=ℝ) x).fun_const_smul e)).fun_mul (dif h x).hasFDerivAt).const_mul (t:ℂ)).fderiv
    --> this : fderiv ℝ (fun y => ↑t * ((c ∘ fun i => e • id i) y * f y)) x = ↑t • ((c ∘ fun i => e • id i) x • fderiv ℝ f x + f x • fderiv ℝ c (e • id x) ∘SL (e • ContinuousLinearMap.id ℝ (Cf n)))
    simp only [Function.comp,id] at this; simp only [DN,g,d,this]; simp; ring
  have T {V:Cf n→ℝ} (i:Integrable V) : (∀ e:ℝ, Integrable fun x => ‖c (e•x)‖^2*V x) ∧ Continuous fun e:ℝ => ∫ x, ‖c (e•x)‖^2*V x := by
    have b x : ‖‖c x‖^2‖≤B^2 := by simp only [norm_pow,norm_norm]; gcongr; /-> ⊢ ‖c x‖ ≤ B -/ apply hB
    have j (e:ℝ) : Integrable fun x => ‖c (e•x)‖^2*V x := i.bdd_mul (Continuous.aestronglyMeasurable (by fun_prop)) (.of_forall fun _ => b _)
    exact ⟨j,continuous_of_dominated (fun e => (j e).1) (fun e => .of_forall fun x => by rw [norm_mul]; gcongr; apply b) (i.norm.const_mul (B^2)) (.of_forall fun x => by fun_prop)⟩
  have S i k : (∀ e, |e|≤1 → Integrable fun x => ‖d e i k x‖^2) ∧ ContinuousAt (fun e => ∫ x, ‖d e i k x‖^2) 0 := by
    obtain ⟨C,hC⟩ := (cs.fderiv_apply ℝ (Pi.single i (ev k))).exists_bound_of_continuous (by fun_prop)
    --> C : ℝ;  hC : ∀ (x : Cf n), ‖(fderiv ℝ c x) (Pi.single i (ev k))‖ ≤ C
    have m e : AEStronglyMeasurable (fun x => ‖d e i k x‖^2) := Continuous.aestronglyMeasurable (by unfold d DN; /-> e : ℝ  ⊢ Continuous fun x => ‖c (e • x) * ((fderiv ℝ f x) (Pi.single i (ev k)) + 𝕚 * ↑((AA (x i)).ofLp k) * f x) + ↑e * (fderiv ℝ c (e • x)) (Pi.single i (ev k)) * f x‖ ^ 2 -/ fun_prop)
    have b e (he:|e|≤1) x : ‖‖d e i k x‖^2‖≤2*B^2*‖DN f i k x‖^2+2*C^2*‖f x‖^2 := by
      have : ‖d e i k x‖≤B*‖DN f i k x‖+1*C*‖f x‖ := (norm_add_le ..).trans (by simp only [norm_mul,Complex.norm_real]; gcongr; /-> ⊢ ‖c (e • x)‖ ≤ B -/ exacts [hB _,he,hC _])
      simp only [norm_pow,norm_norm]; grw [this]; /-> ⊢ (B * ‖DN f i k x‖ + 1 * C * ‖f x‖) ^ 2 ≤ 2 * B ^ 2 * ‖DN f i k x‖ ^ 2 + 2 * C ^ 2 * ‖f x‖ ^ 2 -/ linarith [sq_nonneg (B*‖DN f i k x‖-C*‖f x‖)]
    have j := ((K i k).const_mul (2*B^2)).add (hN.1.const_mul (2*C^2))
    --> j : Integrable ((fun x => 2 * B ^ 2 * ‖DN f i k x‖ ^ 2) + fun x => 2 * C ^ 2 * ‖f x‖ ^ 2) volume
    exact ⟨fun e he => j.mono' (m e) (.of_forall (b e he)),continuousAt_of_dominated (.of_forall m) ((eventually_abs_sub_lt 0 one_pos).mono fun e he => .of_forall (b e (by simpa using he.le))) j (.of_forall fun x => by unfold d; /-> x : Cf n  ⊢ ContinuousAt (fun x_1 => ‖c (x_1 • x) * DN f i k x + ↑x_1 * (fderiv ℝ c (x_1 • x)) (Pi.single i (ev k)) * f x‖ ^ 2) 0 -/ fun_prop)⟩
  have V := hE.sub (HI.sum Finset.univ fun i _ => HI.sum Finset.univ fun k _ => (HI.of (K i k)).mul (1/2))
  --> V : HI (fun x => En f x - ∑ i, ∑ i_1, 1 / 2 * ‖DN f i i_1 x‖ ^ 2) (E - ∑ i, ∑ i_1, 1 / 2 * ∫ (x : Cf n), ‖DN f i i_1 x‖ ^ 2)
  have t1 := (T hN.1).2.tendsto 0
  --> t1 : Filter.Tendsto (fun e => ∫ (x : Cf n), ‖c (e • x)‖ ^ 2 * ‖f x‖ ^ 2) (𝓝 0) (𝓝 (∫ (x : Cf n), ‖c (0 • x)‖ ^ 2 * ‖f x‖ ^ 2))
  have t2 := ((T V.1).2.tendsto 0).add (tendsto_finset_sum Finset.univ fun i _ => tendsto_finset_sum Finset.univ fun k _ => (S i k).2.tendsto.const_mul (1/2))
  --> t2 : Filter.Tendsto (fun x => (∫ (x_1 : Cf n), ‖c (x • x_1)‖ ^ 2 * (En f x_1 - ∑ i, ∑ i_1, 1 / 2 * ‖DN f i i_1 x_1‖ ^ 2)) + ∑ c, ∑ c_1, 1 / 2 * ∫ (x_1 : Cf n), ‖d x c c_1 x_1‖ ^ 2) (𝓝 0) (𝓝 ((∫ (x : Cf n), ‖c (0 • x)‖ ^ 2 * (En f x - ∑ i, ∑ i_1, 1 / 2 * ‖DN f i i_1 x‖ ^ 2)) + ∑ c, ∑ c_1, 1 / 2 * ∫ (x : Cf n), ‖d 0 c c_1 x‖ ^ 2))
  have d0 i k x : d 0 i k x=DN f i k x := by simp [d,c0]
  simp only [d0,zero_smul,c0,norm_one,one_pow,one_mul,V.2,hN.2,sub_add_cancel] at t1 t2
  --> t1 : Filter.Tendsto (fun e => ∫ (x : Cf n), ‖c (e • x)‖ ^ 2 * ‖f x‖ ^ 2) (𝓝 0) (𝓝 N)
  --> t2 : Filter.Tendsto … (𝓝 0) (𝓝 E)
  obtain ⟨e,⟨e1,e2,e3⟩,e0⟩ := ((((eventually_abs_sub_lt 0 one_pos).and ((t1.eventually_const_lt N0).and (t2.eventually_lt (t1.const_mul U) l))).filter_mono (nhdsWithin_le_nhds (s:=Ioi 0))).and eventually_mem_nhdsWithin).exists
  --> e : ℝ;  e0 : e ∈ Ioi 0;  e1 : |e - 0| < 1;  e2 : 0 < ∫ (x : Cf n), ‖c (e • x)‖ ^ 2 * ‖f x‖ ^ 2
  --> e3 : (∫ (x : Cf n), ‖c (e • x)‖ ^ 2 * (En f x - ∑ i, ∑ i_1, 1 / 2 * ‖DN f i i_1 x‖ ^ 2)) + ∑ c, ∑ c_1, 1 / 2 * ∫ (x : Cf n), ‖d e c c_1 x‖ ^ 2 < U * ∫ (x : Cf n), ‖c (e • x)‖ ^ 2 * ‖f x‖ ^ 2
  obtain ⟨t,ht⟩ : ∃ t:ℝ, t^2=(∫ x, ‖c (e•x)‖^2*‖f x‖^2)⁻¹ := ⟨_,sq_sqrt (by positivity)⟩
  refine ⟨g t e,by unfold g Sm at *; fun_prop,((cs.comp_smul (ne_of_gt e0)).mul_right (f':=f)).mul_left (f:=fun _ => (t:ℂ)),fun a b q x => ?_,?_,?_⟩
  --> a b : Fin n;  q : a ≠ b;  x : Fin n → Space  ⊢ g t e (x ∘ ⇑(Equiv.swap a b)) = -g t e x
  · simp only [g,A a b q,show c (e•(x∘Equiv.swap a b))=c (e•x) from sy (e•x) _]; /-> ⊢ ↑t * (c (e • x) * -f x) = -(↑t * (c (e • x) * f x)) -/ ring
  --> ⊢ ∫ (x : Cf n), ‖g t e x‖ ^ 2 = 1
  · simp [g,mul_pow,integral_const_mul,ht,e2.ne']
  --> ⊢ ∫ (x : Cf n), En (g t e) x < U
  rw [((((HI.of ((T V.1).1 e)).add (HI.sum Finset.univ fun i _ => HI.sum Finset.univ fun k _ => (HI.of ((S i k).1 e (by simpa using e1.le))).mul (1/2))).mul (t^2)).cg (g:=En (g t e)) (fun x => ?_) rfl).2,ht,inv_mul_lt_iff₀' e2]
  --> ⊢ (∫ (x : Cf n), ‖c (e • x)‖ ^ 2 * (En f x - ∑ i, ∑ i_1, 1 / 2 * ‖DN f i i_1 x‖ ^ 2)) + ∑ i, ∑ i_1, 1 / 2 * ∫ (x : Cf n), ‖d e i i_1 x‖ ^ 2 < U * ∫ (x : Cf n), ‖c (e • x)‖ ^ 2 * ‖f x‖ ^ 2
  · exact e3
  --> x : Cf n
  --> ⊢ En (g t e) x = t ^ 2 * (‖c (e • x)‖ ^ 2 * (En f x - ∑ i, ∑ i_1, 1 / 2 * ‖DN f i i_1 x‖ ^ 2) + ∑ i, ∑ i_1, 1 / 2 * ‖d e i i_1 x‖ ^ 2)
  simp only [En,D]; simp only [g,norm_mul,mul_pow,Complex.norm_real,norm_eq_abs,sq_abs,←mul_sum,←Finset.sum_div]; /-> ⊢ (t ^ 2 * ∑ i, ∑ i_1, ‖d e i i_1 x‖ ^ 2) / 2 + (coulomb nuclei x + nuclearRepulsion nuclei) * (t ^ 2 * (‖c (e • x)‖ ^ 2 * ‖f x‖ ^ 2)) = t ^ 2 * (‖c (e • x)‖ ^ 2 * ((∑ i, ∑ i_1, ‖DN f i i_1 x‖ ^ 2) / 2 + (coulomb nuclei x + nuclearRepulsion nuclei) * ‖f x‖ ^ 2 - 1 / 2 * ∑ i, ∑ i_1, ‖DN f i i_1 x‖ ^ 2) + 1 / 2 * ∑ i, ∑ i_1, ‖d e i i_1 x‖ ^ 2) -/ ring
end
lemma SD_d {n} {f:Fin n→Space→ℂ} (h:∀ i, Sm (f i)) (a k x) : DN (SD fun _ => f) a k x=SD (fun i => if i=a then fun j => D1 (f j) k else f) x := by
  have e (g:Fin n→Space→ℂ) y : SD (fun i => if i=a then g else f) (Function.update x a y)=∑ σ:Pm n, (sg σ*∏ i∈Finset.univ.erase a, f (σ i) (x i))*g (σ a) y := by
    unfold SD; scg s h; rw [←Finset.prod_erase_mul _ _ (Finset.mem_univ a),mul_assoc]; congr 2
    --> s : Pm n;  h : s ∈ Finset.univ
    --> ⊢ ∏ x_1 ∈ Finset.univ.erase a, (fun i => if i = a then g else f) x_1 (s x_1) (Function.update x a y x_1) = ∏ i ∈ Finset.univ.erase a, f (s i) (x i)
    · exact Finset.prod_congr rfl fun i hi => by simp [Finset.ne_of_mem_erase hi]
    --> s : Pm n;  h : s ∈ Finset.univ
    --> ⊢ (fun i => if i = a then g else f) a (s a) (Function.update x a y a) = g (s a) y
    · simp
  have p := e f; simp only [ite_self] at p
  --> p : ∀ (y : Space), SD (fun i => f) (Function.update x a y) = ∑ σ, (sg σ * ∏ i ∈ Finset.univ.erase a, f (σ i) (x i)) * f (σ a) y
  rw [←Function.update_eq_self a x,DN_eq (SD_s h),e]; simp only [p]; /-> ⊢ D1 (fun y => ∑ σ, (sg σ * ∏ i ∈ Finset.univ.erase a, f (σ i) (x i)) * f (σ a) y) k (x a) = ∑ σ, (sg σ * ∏ i ∈ Finset.univ.erase a, f (σ i) (x i)) * D1 (f (σ a)) k (x a) -/ exact D1_sum _ _ _ (fun _ => h _) _ _
@[fun_prop] lemma kg_c (t) : Continuous (kg t) := by unfold kg; fun_prop
lemma kg_b {t} (h:0≤t) (x) : ‖kg t x‖≤1 := by simp [kg]; positivity
lemma Ku_b : ∃ C, ∀ x, ‖(Ku x:ℂ)‖≤C := ⟨_,fun x => (Complex.norm_real _).trans_le (norm_sum_le_of_le _ fun _ _ => norm_mul_le_of_le le_rfl (kg_b (sq_nonneg _) _))⟩
lemma Kn_b : ∃ C, ∀ x, ‖(Kn x:ℂ)‖≤C := ⟨_,fun x => (Complex.norm_real _).trans_le (norm_sum_le_of_le _ fun _ _ => norm_mul_le_of_le le_rfl (norm_sum_le_of_le _ fun _ _ => kg_b (tm0 _) _))⟩
lemma TT_s {f g} (h:Integrable f) (k:Integrable g) : TT Ku f g=TT Ku g f := by
  simp only [TT,←integral_const_mul,mul_left_comm _ (Ku _:ℂ)]
  --> ⊢ ∫ (x : Space) (a : Space), ↑(Ku (a - x)) * (f x * g a) = ∫ (x : Space) (a : Space), ↑(Ku (a - x)) * (g x * f a)
  rw [integral_integral_swap]
  --> ⊢ ∫ (y : Space) (x : Space), ↑(Ku (y - x)) * (f x * g y) = …
  · congr 1; ext x; congr 1; ext y; /-> x y : Space  ⊢ ↑(Ku (x - y)) * (f y * g x) = ↑(Ku (y - x)) * (g x * f y) -/ simp only [Ku,kg,norm_sub_rev x y,mul_comm (f y)]
  --> ⊢ Integrable (Function.uncurry fun x a => ↑(Ku (a - x)) * (f x * g a)) (volume.prod volume)
  exact (h.mul_prod k).bdd_mul (Continuous.aestronglyMeasurable (by unfold Ku; fun_prop)) (.of_forall fun _ => Ku_b.choose_spec _)
lemma rho_b (F:Facts) {i j} (hi:i<36) (hj:j<36) (x) : ‖rho i j x‖≤1000000000*1000000000 := norm_mul_le_of_le (by simpa using orb_b F hi x) (orb_b F hj x)
lemma TT_t (F:Facts) {i j k l} (hi:i<36) (hj:j<36) (hk:k<36) (hl:l<36) : ‖TT (tl (tg nt^2)) (rho i j) (rho k l)‖≤1e-10 := by
  have t := (fct F 5).2.1
  --> t : 100000000000000000000 ≤ tg nt
  have n {i} (hi:i<36) : HI (fun x => ‖orb i x‖^2) 1 := HI.R ((orb_o F hi hi).cg (fun x => csq _) (by simp))
  have a x : ‖∫ y, tl (tg nt^2) (y-x)*rho k l y‖≤1e-10 := by
    have I := ((tl_HI (A:=tg nt^2) (by positivity)).sh x).mul (1000000000*1000000000)
    --> I : HI (fun x_1 => 1000000000 * 1000000000 * tl (tg nt ^ 2) (x_1 - x)) (1000000000 * 1000000000 * (2 * π / tg nt ^ 2))
    refine (norm_integral_le_of_norm_le I.1 (.of_forall fun y => ?_)).trans ?_
    --> y : Space
    --> ⊢ ‖↑(tl (tg nt ^ 2) (y - x)) * rho k l y‖ ≤ 1000000000 * 1000000000 * tl (tg nt ^ 2) (y - x)
    · rw [mul_comm]; /-> ⊢ ‖rho k l y * ↑(tl (tg nt ^ 2) (y - x))‖ ≤ 1000000000 * 1000000000 * tl (tg nt ^ 2) (y - x) -/ exact norm_mul_le_of_le (rho_b F hk hl y) (Complex.norm_of_nonneg (tl_nn _ _)).le
    --> ⊢ ∫ (x_1 : Space), 1000000000 * 1000000000 * tl (tg nt ^ 2) (x_1 - x) ≤ 1e-10
    rw [I.2]; grw [←t,pi_le_four]; /-> ⊢ 1000000000 * 1000000000 * (2 * 4 / 100000000000000000000 ^ 2) ≤ 1e-10 -/ norm_num
  have I := ((n hi).add (n hj)).mul (1e-10/2)
  --> I : HI (fun x => 1e-10 / 2 * (‖orb i x‖ ^ 2 + ‖orb j x‖ ^ 2)) (1e-10 / 2 * (1 + 1))
  refine (norm_integral_le_of_norm_le I.1 (.of_forall fun x => (norm_mul_le_of_le le_rfl (a x)).trans ?_)).trans (by rw [I.2]; /-> ⊢ 1e-10 / 2 * (1 + 1) ≤ 1e-10 -/ norm_num)
  --> x : Space  ⊢ ‖rho i j x‖ * 1e-10 ≤ 1e-10 / 2 * (‖orb i x‖ ^ 2 + ‖orb j x‖ ^ 2)
  rw [rho,norm_mul,Complex.norm_conj]; /-> ⊢ ‖orb i x‖ * ‖orb j x‖ * 1e-10 ≤ 1e-10 / 2 * (‖orb i x‖ ^ 2 + ‖orb j x‖ ^ 2) -/ linarith [sq_nonneg (‖orb i x‖-‖orb j x‖)]
lemma psum {n} (g:Fin n→ℝ) : ∑ a, ∑ σ:Pm n, g (σ a)=n.factorial*∑ a, g a := by rw [Finset.sum_comm]; /-> ⊢ ∑ y, ∑ x, g (y x) = ↑n.factorial * ∑ a, g a -/ simp [Equiv.sum_comp,Fintype.card_perm]
lemma upper (F:Facts) {n} (hn:n+1=36) : ∃ g:Cf (n+1)→ℂ, Sm g ∧ HasCompactSupport g ∧ Anti g ∧ ∫ x, ‖g x‖^2=1 ∧ ∫ x, En g x<eup+496.9274 := by
  have lt (i:Fin (n+1)) : i.1<36 := by omega
  let f (i:Fin (n+1)) := orb i
  have sm i : Sm (f i) := orb_s _
  have o : ON f := fun i j => (orb_o F (lt i) (lt j)).cg (fun _ => rfl) (by simp [Fin.ext_iff])
  have bi (i j:Fin (n+1)) : BI (rho i j) := ⟨(o i j).1,_,rho_b F (lt i) (lt j)⟩
  have bb (σ τ:Pm (n+1)) i := bi (σ i) (τ i)
  --> bb : ∀ (σ τ : Pm (n + 1)) (i : Fin (n + 1)), BI (rho ↑(σ i) ↑(τ i))
  have N : HI (fun x => ‖SD (fun _ => f) x‖^2) (n+1).factorial := by
    simpa [(o _ _).2,Fintype.card_perm] using SD1 o f (fun _ => 1) (fun i j => (o i j).1.const_mul _) 0
  --> N : HI (fun x => ‖SD (fun x => f) x‖ ^ 2) ↑(n + 1).factorial
  have ik i k : Integrable fun x => ‖D1 (f i) k x‖^2 := (orb_k F (lt i)).1.mono' ((D1_c (sm i) k).norm.pow 2).aestronglyMeasurable (.of_forall fun x => by
    --> i : Fin (n + 1);  k : Fin 3;  x : Space  ⊢ ‖‖D1 (f i) k x‖ ^ 2‖ ≤ ∑ k, ‖D1 (orb ↑i) k x‖ ^ 2
    rw [norm_pow,norm_norm]; /-> ⊢ ‖D1 (f i) k x‖ ^ 2 ≤ ∑ k, ‖D1 (orb ↑i) k x‖ ^ 2 -/ exact Finset.single_le_sum (f:=fun k => ‖D1 (f i) k x‖^2) (fun _ _ => sq_nonneg _) (Finset.mem_univ k))
  have mk i k := (memLp_two_iff_integrable_sq_norm (D1_c (sm i) k).aestronglyMeasurable).2 (ik i k)
  --> mk : ∀ (i : Fin (n + 1)) (k : Fin 3), MemLp (D1 (f i) k) 2 volume
  have K a k : HI (fun x => ‖DN (SD fun _ => f) a k x‖^2) (∑ σ:Pm (n+1), ∫ x, ‖D1 (f (σ a)) k x‖^2) := by
    simpa only [SD_d sm,Complex.ofReal_one,one_mul,←csq,integral_complex_ofReal,Complex.ofReal_re] using SD1 o (fun j => D1 (f j) k) (fun _ => 1) (fun i j => ((mk i k).star.integrable_mul (mk j k)).const_mul _) a
  --> K : ∀ (a : Fin (n + 1)) (k : Fin 3), HI (fun x => ‖DN (SD fun x => f) a k x‖ ^ 2) (∑ σ, ∫ (x : Space), ‖D1 (f (σ a)) k x‖ ^ 2)
  have K2 a : HI _ (∑ σ:Pm (n+1), ekin (σ a)) := (HI.sum Finset.univ fun k _ => K a k).cg (fun _ => rfl) (by
    --> a : Fin (n + 1)  ⊢ ∑ σ, ekin ↑(σ a) = ∑ i, ∑ σ, ∫ (x : Space), ‖D1 (f (σ a)) i x‖ ^ 2
    rw [Finset.sum_comm]; scg s h; rw [←(orb_k F (lt _)).2]; /-> s : Pm (n + 1);  h : s ∈ Finset.univ  ⊢ ∫ (x : Space), (fun x => ∑ k, ‖D1 (orb ↑(s a)) k x‖ ^ 2) x = ∑ x, ∫ (x_1 : Space), ‖D1 (f (s a)) x x_1‖ ^ 2 -/ exact integral_finset_sum _ fun k _ => ik _ k)
  --> K2 : ∀ (a : Fin (n + 1)), HI (fun x => ∑ i, ‖DN (SD fun x => f) a i x‖ ^ 2) (∑ σ, ekin ↑(σ a))
  have K3 := (HI.sum Finset.univ fun a _ => K2 a).mul (1/2); rw [psum fun i:Fin (n+1) => ekin i] at K3
  --> K3 : HI (fun x => 1 / 2 * ∑ i, ∑ i_1, ‖DN (SD fun x => f) i i_1 x‖ ^ 2) (1 / 2 * (↑(n + 1).factorial * ∑ a, ekin ↑a))
  have A a : HI (fun x:Cf (n+1) => Kn (x a)*‖SD (fun _ => f) x‖^2) (∑ σ:Pm (n+1), att (σ a)) :=
    (SD1 o f Kn (fun i j => (o i j).1.bdd_mul (Continuous.aestronglyMeasurable (by unfold Kn; fun_prop)) (.of_forall Kn_b.choose_spec)) a).cg (by simp) (by scg s h; /-> a : Fin (n + 1);  s : Pm (n + 1);  h : s ∈ Finset.univ  ⊢ att ↑(s a) = (∫ (x : Space), ↑(Kn x) * ((starRingEnd ℂ) (f (s a) x) * f (s a) x)).re -/ exact (congrArg Complex.re (att_e F (lt (s a)))).symm)
  --> A : ∀ (a : Fin (n + 1)), HI (fun x => Kn (x a) * ‖SD (fun x => f) x‖ ^ 2) (∑ σ, att ↑(σ a))
  have A3 := (HI.sum Finset.univ fun a _ => A a).mul 4; rw [psum fun i:Fin (n+1) => att i] at A3
  --> A3 : HI (fun x => 4 * ∑ i, Kn (x i) * ‖SD (fun x => f) x‖ ^ 2) (4 * (↑(n + 1).factorial * ∑ a, att ↑a))
  have E a b (ab:b≠a) : HI (fun x:Cf (n+1) => Ku (x a-x b)*‖SD (fun _ => f) x‖^2) (∑ σ:Pm (n+1), (EE (σ a) (σ b)+EE (σ b) (σ a))) :=
    (SD2 o Ku ab fun σ τ => (HI.pi fun i => (bb σ τ i).1).1.bdd_mul (Continuous.aestronglyMeasurable (by unfold Ku; fun_prop)) (.of_forall fun _ => Ku_b.choose_spec _)).cg (fun _ => rfl) (by
      --> a b : Fin (n + 1);  ab : b ≠ a
      --> ⊢ ∑ σ, (EE ↑(σ a) ↑(σ b) + EE ↑(σ b) ↑(σ a)) = ∑ σ, ((∫ (x : Space), (starRingEnd ℂ) (f (σ b) x) * f (σ b) x * ∫ (y : Space), ↑(Ku (y - x)) * ((starRingEnd ℂ) (f (σ a) y) * f (σ a) y)) - ∫ (x : Space), (starRingEnd ℂ) (f (σ b) x) * f (σ a) x * ∫ (y : Space), ↑(Ku (y - x)) * ((starRingEnd ℂ) (f (σ a) y) * f (σ b) y)).re
      scg s h; change _=(TT Ku (rho _ _) (rho _ _)-TT Ku (rho _ _) (rho _ _)).re
      --> s : Pm (n + 1);  h : s ∈ Finset.univ
      --> ⊢ EE ↑(s a) ↑(s b) + EE ↑(s b) ↑(s a) = (TT Ku (rho ↑(s b) ↑(s b)) (rho ↑(s a) ↑(s a)) - TT Ku (rho ↑(s b) ↑(s a)) (rho ↑(s a) ↑(s b))).re
      rcases lt_or_gt_of_ne (s.injective.ne ab) with l|l
      --> l : s b < s a
      · rw [TT_s (bi _ _).1 (bi _ _).1,TT_s (bi (s b) _).1 (bi _ _).1,EE_e F (lt _) l]; /-> ⊢ EE ↑(s a) ↑(s b) + EE ↑(s b) ↑(s a) = (↑(EE ↑(s a) ↑(s b))).re -/ simp [EE,l.not_gt]
      --> l : s a < s b
      · rw [EE_e F (lt _) l]; /-> ⊢ EE ↑(s a) ↑(s b) + EE ↑(s b) ↑(s a) = (↑(EE ↑(s b) ↑(s a))).re -/ simp [EE,l.not_gt])
  --> E : ∀ (a b : Fin (n + 1)), b ≠ a → HI (fun x => Ku (x a - x b) * ‖SD (fun x => f) x‖ ^ 2) (∑ σ, (EE ↑(σ a) ↑(σ b) + EE ↑(σ b) ↑(σ a)))
  have E3 : HI _ ((n+1).factorial*∑ i:Fin (n+1), ∑ j:Fin (n+1), EE i j) := (HI.sum Finset.univ fun a _ => HI.sum (Finset.Iio a) fun b hb => E a b (Finset.mem_Iio.1 hb).ne).cg (fun _ => rfl) (by
    --> ⊢ ↑(n + 1).factorial * ∑ i, ∑ j, EE ↑i ↑j = ∑ i, ∑ i_1 < i, ∑ σ, (EE ↑(σ i) ↑(σ i_1) + EE ↑(σ i_1) ↑(σ i))
    have (s:Pm (n+1)) : ∑ a, ∑ b∈Finset.Iio a, (EE (s a) (s b)+EE (s b) (s a))=∑ i:Fin (n+1), ∑ j:Fin (n+1), EE i j := by
      have t := tri_sum (fun a b => EE (s a) (s b)+EE (s b) (s a)) fun _ _ => add_comm ..
      --> t : ∑ i, ∑ j, (EE ↑(s i) ↑(s j) + EE ↑(s j) ↑(s i)) = 2 * ∑ i, ∑ j < i, (EE ↑(s i) ↑(s j) + EE ↑(s j) ↑(s i)) + ∑ i, (EE ↑(s i) ↑(s i) + EE ↑(s i) ↑(s i))
      have z i : EE i i=0 := by simp [EE]
      have e : ∑ a, ∑ b, EE (s a) (s b)=∑ i:Fin (n+1), ∑ j:Fin (n+1), EE i j := Fintype.sum_equiv s _ _ fun a => Fintype.sum_equiv s _ _ fun _ => rfl
      simp only [sum_add_distrib,z,Finset.sum_const_zero] at t ⊢; /-> t : ∑ x, ∑ x_1, EE ↑(s x) ↑(s x_1) + ∑ x, ∑ x_1, EE ↑(s x_1) ↑(s x) = 2 * (∑ x, ∑ x_1 < x, EE ↑(s x) ↑(s x_1) + ∑ x, ∑ x_1 < x, EE ↑(s x_1) ↑(s x)) + (0 + 0)  ⊢ ∑ x, ∑ x_1 < x, EE ↑(s x) ↑(s x_1) + ∑ x, ∑ x_1 < x, EE ↑(s x_1) ↑(s x) = ∑ i, ∑ j, EE ↑i ↑j -/ linarith [Finset.sum_comm.trans e]
    simp only [Finset.sum_comm (s:=Finset.Iio _)]; rw [Finset.sum_comm (α:=Pm (n+1))]; /-> ⊢ ↑(n + 1).factorial * ∑ i, ∑ j, EE ↑i ↑j = ∑ y, ∑ x, ∑ x_1 < x, (EE ↑(y x) ↑(y x_1) + EE ↑(y x_1) ↑(y x)) -/ simp [this,Fintype.card_perm])
  --> E3 : HI (fun x => ∑ i, ∑ i_1 < i, Ku (x i - x i_1) * ‖SD (fun x => f) x‖ ^ 2) (↑(n + 1).factorial * ∑ i, ∑ j, EE ↑i ↑j)
  have T a b (ab:b∈Finset.Iio a) : ∃ v, HI (fun x:Cf (n+1) => tl (tg nt^2) (x a-x b)*‖SD (fun _ => f) x‖^2) v ∧ v≤(n+1).factorial*2e-10 := by
    have ab := (Finset.mem_Iio.1 ab).ne
    --> ab : b ≠ a
    refine ⟨_,SD2 o _ ab fun σ τ => ?_,(sum_le_sum (g:=fun _ => 1e-10+1e-10) fun s _ => (Complex.re_le_norm _).trans (norm_sub_le_of_le (TT_t F (lt _) (lt _) (lt _) (lt _)) (TT_t F (lt _) (lt _) (lt _) (lt _)))).trans_eq (by norm_num [Fintype.card_perm])⟩
    --> σ τ : Pm (n + 1)
    --> ⊢ Integrable (fun x => ↑(tl (tg nt ^ 2) (x a - x b)) * ∏ i, (starRingEnd ℂ) (f (σ i) (x i)) * f (τ i) (x i)) volume
    refine ((ib_ee (bb σ τ) ab).bdd_mul (f:=fun x => (kg (tg nt^2) (x a-x b):ℂ)) (c:=1) (Continuous.aestronglyMeasurable (by fun_prop)) (.of_forall fun x => (Complex.norm_real _).trans_le (kg_b (sq_nonneg _) _))).congr (.of_forall fun x => ?_)
    --> x : Cf (n + 1)
    --> ⊢ (fun x => ↑(kg (tg nt ^ 2) (x a - x b)) * (↑(1 / ‖x a - x b‖) * ∏ i, rho (↑(σ i)) (↑(τ i)) (x i))) x = … x
    simp only [tl,kg,rho,f]; push_cast; /-> ⊢ Complex.exp (-↑(tg nt) ^ 2 * ↑‖x a - x b‖ ^ 2) * (1 / ↑‖x a - x b‖ * ∏ i, (starRingEnd ℂ) (orb (↑(σ i)) (x i)) * orb (↑(τ i)) (x i)) = Complex.exp (-↑(tg nt) ^ 2 * ↑‖x a - x b‖ ^ 2) / ↑‖x a - x b‖ * ∏ i, (starRingEnd ℂ) (orb (↑(σ i)) (x i)) * orb (↑(τ i)) (x i) -/ ring
  --> T : ∀ (a b : Fin (n + 1)), b ∈ Finset.Iio a → ∃ v, HI (fun x => tl (tg nt ^ 2) (x a - x b) * ‖SD (fun x => f) x‖ ^ 2) v ∧ v ≤ ↑(n + 1).factorial * 2e-10
  choose! v T tb using T
  --> v : Fin (n + 1) → Fin (n + 1) → ℝ;  T : ∀ (a b : Fin (n + 1)), b ∈ Finset.Iio a → HI … (v a b)
  --> tb : ∀ (a b : Fin (n + 1)), b ∈ Finset.Iio a → v a b ≤ ↑(n + 1).factorial * 2e-10
  have tb : ∑ a, ∑ b∈Finset.Iio a, v a b≤36*(36*((n+1).factorial*2e-10)) := by
    refine (sum_le_sum fun a _ => (sum_le_sum (tb a)).trans (Finset.sum_le_univ_sum_of_nonneg fun _ => by positivity)).trans_eq ?_
    --> ⊢ ∑ i, ∑ x, ↑(n + 1).factorial * 2e-10 = 36 * (36 * (↑(n + 1).factorial * 2e-10))
    simp only [Finset.sum_const,Finset.card_univ,Fintype.card_fin,nsmul_eq_mul]; rw [hn]; /-> ⊢ ↑36 * (↑36 * (↑(Nat.factorial 36) * 2e-10)) = 36 * (36 * (↑(Nat.factorial 36) * 2e-10)) -/ rfl
  have B := (((K3.add E3).add (HI.sum Finset.univ fun a _ => HI.sum _ (T a))).sub A3).add (N.mul (nuclearRepulsion nuclei))
  have C := (((K3.add (HI.sum Finset.univ fun a _ => HI.sum (Finset.Iio a) fun b hb => SD_HI (fun _ => f) (fun x => 1/‖x a-x b‖) (fun σ τ => .of (ib_ee (bb σ τ) (Finset.mem_Iio.1 hb).ne)) fun _ => rfl)).sub
    ((HI.sum Finset.univ fun a _ => HI.sum (range 9) fun k _ => SD_HI (fun _ => f) (fun x => 1/‖x a-Rn k‖) (fun σ τ => .of (ib_en (bb σ τ) _ _)) fun _ => rfl).mul 4)).add (N.mul (nuclearRepulsion nuclei))).cg (g:=En (SD fun _ => f)) (fun x => by simp only [En,coul_eq,←sum_mul,←Finset.sum_div]; ring) rfl |>.1
  --> C : Integrable (En (SD fun x => f)) volume
  have p : (0:ℝ)<(n+1).factorial := by positivity
  refine cutoff (SD_s sm) (SD_a f) N p (.of C) (fun a k => (K a k).1) ((integral_mono_ae C B.1 ?_).trans_lt ?_)
  --> ⊢ En (SD fun x => f) ≤ᵐ[volume] fun x => 1 / 2 * ∑ i, ∑ i_1, ‖DN (SD fun x => f) i i_1 x‖ ^ 2 + ∑ i, ∑ i_1 < i, Ku (x i - x i_1) * ‖SD (fun x => f) x‖ ^ 2 + ∑ i, ∑ i_1 < i, tl (tg nt ^ 2) (x i - x i_1) * ‖SD (fun x => f) x‖ ^ 2 - 4 * ∑ i, Kn (x i) * ‖SD (fun x => f) x‖ ^ 2 + nuclearRepulsion nuclei * ‖SD (fun x => f) x‖ ^ 2
  · filter_upwards [ae_inj,ae_nuc] with x h1 h2
    --> x : Cf (n + 1);  h1 : ∀ (a b : Fin (n + 1)), b ≠ a → x a ≠ x b
    --> h2 : ∀ (a : Fin (n + 1)) (k : ℕ), x a ≠ Rn k  ⊢ En (SD fun x => f) x ≤ …
    have a := sum_le_sum fun a (_:a∈Finset.univ) => sum_le_sum fun b (hb:b∈Finset.Iio a) => (inv_b F (sub_ne_zero.2 (h1 a b (Finset.mem_Iio.1 hb).ne))).2
    --> a : ∑ i, ∑ i_1 < i, 1 / ‖x i - x i_1‖ ≤ ∑ i, ∑ i_1 < i, (Ku (x i - x i_1) + tl (tg nt ^ 2) (x i - x i_1))
    have b : ∑ a, Kn (x a)≤∑ a, ∑ k∈range 9, 1/‖x a-Rn k‖ := sum_le_sum fun a _ => by
      --> a : Fin (n + 1);  x✝ : a ∈ Finset.univ  ⊢ Kn (x a) ≤ ∑ k ∈ range 9, 1 / ‖x a - Rn k‖
      simp only [Kn,mul_sum]; rw [Finset.sum_comm]; /-> ⊢ ∑ y ∈ range 9, ∑ x_1 ∈ range nt, wm x_1 * kg (tm x_1) (x a - Rn y) ≤ ∑ k ∈ range 9, 1 / ‖x a - Rn k‖ -/ exact sum_le_sum fun k _ => (inv_b F (sub_ne_zero.2 (h2 a k))).1
    simp only [sum_add_distrib] at a
    --> a : ∑ i, ∑ i_1 < i, 1 / ‖x i - x i_1‖ ≤ ∑ x_1, ∑ x_2 < x_1, Ku (x x_1 - x x_2) + ∑ x_1, ∑ x_2 < x_1, tl (tg nt ^ 2) (x x_1 - x x_2)
    simp only [En,coul_eq,←sum_mul,←Finset.sum_div]; /-> ⊢ (∑ i, …) / 2 + (∑ i, ∑ j < i, 1 / ‖x i - x j‖ - 4 * ∑ i, ∑ k ∈ range 9, 1 / ‖x i - Rn k‖ + nuclearRepulsion nuclei) * ‖SD (fun x => f) x‖ ^ 2 ≤ 1 / 2 * ∑ i, ∑ i_1, ‖DN (SD fun x => f) i i_1 x‖ ^ 2 + (∑ i, ∑ i_1 < i, Ku (x i - x i_1)) * ‖SD (fun x => f) x‖ ^ 2 + (∑ i, ∑ i_1 < i, tl (tg nt ^ 2) (x i - x i_1)) * ‖SD (fun x => f) x‖ ^ 2 - 4 * ((∑ i, Kn (x i)) * ‖SD (fun x => f) x‖ ^ 2) + … -/ linear_combination ‖SD (fun _ => f) x‖^2*(a+4*b)
  --> ⊢ ∫ (x : Cf (n + 1)), 1 / 2 * ∑ i, ∑ i_1, ‖DN (SD fun x => f) i i_1 x‖ ^ 2 + ∑ i, ∑ i_1 < i, Ku (x i - x i_1) * ‖SD (fun x => f) x‖ ^ 2 + ∑ i, ∑ i_1 < i, tl (tg nt ^ 2) (x i - x i_1) * ‖SD (fun x => f) x‖ ^ 2 - 4 * ∑ i, Kn (x i) * ‖SD (fun x => f) x‖ ^ 2 + nuclearRepulsion nuclei * ‖SD (fun x => f) x‖ ^ 2 < (eup + 496.9274) * ↑(n + 1).factorial
  rw [B.2,eup,←hn]; simp only [Finset.sum_range,sum_sub_distrib,←mul_sum,←Finset.sum_div]
  --> ⊢ 1 / 2 * (↑(n + 1).factorial * ∑ a, ekin ↑a) + ↑(n + 1).factorial * ∑ i, ∑ j, EE ↑i ↑j + ∑ i, ∑ i_1 < i, v i i_1 - 4 * (↑(n + 1).factorial * ∑ a, att ↑a) + nuclearRepulsion nuclei * ↑(n + 1).factorial < ((∑ a, ekin ↑a) / 2 - 4 * ∑ a, att ↑a + ∑ i, ∑ j, EE ↑i ↑j + 496.9274) * ↑(n + 1).factorial
  linarith [mul_le_mul_of_nonneg_left nucrep.2 p.le]
lemma final (F:Facts) : 36*mu-lam-dself/2+496.9272≤quantity ∧ quantity<eup-2340+496.9274 := by
  let S := {E | ∃ g:Cf 36→ℂ, Sm g ∧ HasCompactSupport g ∧ Anti g ∧ ∫ x, ‖g x‖^2=1 ∧ E=∫ x, En g x}
  have a (g:Cf 36→ℂ) : Anti g ↔ Pauli 0 (fun x => (g x).re) ∧ Pauli 0 (fun x => (g x).im) := by simp [Anti,Pauli,Complex.ext_iff,forall_and]
  have q : quantity=sInf S-2340 := by
    rw [quantity,energyInField,sub_eq_add_neg (sInf S)]; congr 1
    --> ⊢ ((molecule 36 0 nuclei).magneticEnergy fun r => !₂[-130 * r.ofLp 1 / 2, 130 * r.ofLp 0 / 2, 0]) = sInf S
    · simp only [Particles.magneticEnergy,S,a,and_assoc,molecule,mul_one,En,DN,AA,ev]
    --> ⊢ 130 * (↑0 - ↑36 / 2) = -2340
    · norm_num
  obtain ⟨g,b,c,d,e,f⟩ := upper F (n:=35) rfl
  --> g : Cf (35 + 1) → ℂ;  b : Sm g;  c : HasCompactSupport g;  d : Anti g
  --> e : ∫ (x : Cf (35 + 1)), ‖g x‖ ^ 2 = 1;  f : ∫ (x : Cf (35 + 1)), En g x < eup + 496.9274
  have m : (∫ x, En g x)∈S := ⟨g,b,c,d,e,rfl⟩
  have l : ∀ E∈S, 36*mu-lam-dself/2+496.9272+2340≤E := by
    rintro _ ⟨g,b,c,d,e,rfl⟩; refine le_trans ?_ (lower (n:=35) F b c d e); push_cast; /-> b✝ : Sm g✝;  c✝ : HasCompactSupport g✝;  d✝ : Anti g✝;  e✝ : ∫ (x : Cf (35 + 1)), ‖g✝ x‖ ^ 2 = 1;  f : ∫ (x : Cf (35 + 1)), En g✝ x < eup + 496.9274;  m : ∫ (x : Cf (35 + 1)), En g✝ x ∈ S;  g : Cf 36 → ℂ;  e : ∫ (x : Cf 36), ‖g x‖ ^ 2 = 1  ⊢ 36 * mu - lam - dself / 2 + 496.9272 + 2340 ≤ (35 + 1) * (mu + 65) - lam - dself / 2 + nuclearRepulsion nuclei -/ linarith [nucrep.1]
  rw [q]; /-> ⊢ 36 * mu - lam - dself / 2 + 496.9272 ≤ sInf S - 2340 ∧ sInf S - 2340 < eup - 2340 + 496.9274 -/ constructor <;> linarith [le_csInf ⟨_,m⟩ l,csInf_le ⟨_,l⟩ m]
end

theorem main : Facts → Claim (-491.425) ∧ ¬Claim (-436.897) := by
  intro F
  --> F : Facts
  obtain ⟨a,b⟩ := final F
  --> a : 36 * Numerics.mu - Numerics.lam - Numerics.dself / 2 + 496.9272 ≤ quantity
  --> b : quantity < Numerics.eup - 2340 + 496.9274
  obtain ⟨c,d⟩ := fct F 17
  --> c : -491.425 ≤ 36 * Numerics.mu - Numerics.lam - Numerics.dself / 2 + 496.9272
  --> d : Numerics.eup - 2340 + 496.9274 ≤ -436.897
  exact ⟨c.trans a,not_le.2 (b.trans_le d)⟩
```
